# Positron affinity of BeLi₂H₂: bounds proved in Lean

## Problem

I want rigorous lower and upper bounds on the amount, in hartree, by which adding a positron reduces the lowest energy of the cluster BeLi₂H₂. The lowest energy is the infimum of the spectrum, whether or not the particles stay together. The nuclei are fixed. The Hamiltonian is the nonrelativistic Coulomb one for point charges, with no other interaction. Energies include the repulsion of the fixed nuclei. The Lean file below gives their positions in bohr, and the masses in electron masses. Any total spin is allowed: the file shares identical particles evenly among their spin projections, which loses no energy level.

## Result

The exact value is between 0 and 34.8399.

## The claim in Lean 4

```lean
import Mathlib

open MeasureTheory

abbrev Space := EuclideanSpace ℝ (Fin 3)

/-- `N` quantum particles: their masses, their potential energy, and a condition on their wave function. -/
structure Particles (N : ℕ) where
  mass : Fin N → ℝ
  potential : (Fin N → Space) → ℝ
  Allowed : ((Fin N → Space) → ℝ) → Prop

def Particles.IsState {N : ℕ} (S : Particles N) (ψ : (Fin N → Space) → ℝ) : Prop :=
  ContDiff ℝ (⊤ : ℕ∞) ψ ∧ HasCompactSupport ψ ∧ S.Allowed ψ ∧ ∫ x, ψ x ^ 2 = 1

noncomputable def kinetic {N : ℕ} (mass : Fin N → ℝ) (ψ : (Fin N → Space) → ℝ)
    (x : Fin N → Space) : ℝ :=
  ∑ i, ∑ k, fderiv ℝ ψ x (Pi.single i (EuclideanSpace.single k 1)) ^ 2 / (2 * mass i)

noncomputable def Particles.energy {N : ℕ} (S : Particles N) (ψ : (Fin N → Space) → ℝ) : ℝ :=
  ∫ x, (kinetic S.mass ψ x + S.potential x * ψ x ^ 2)

noncomputable def Particles.groundEnergy {N : ℕ} (S : Particles N) : ℝ :=
  sInf (S.energy '' {ψ | S.IsState ψ})

/-- The Pauli principle for electrons, of which the first `up` have spin up and the rest spin down. -/
def Pauli {N : ℕ} (up : ℕ) (ψ : (Fin N → Space) → ℝ) : Prop :=
  ∀ i j : Fin N, i ≠ j → (i.val < up ↔ j.val < up) → ∀ x, ψ (x ∘ Equiv.swap i j) = -ψ x

/-- The Coulomb energy of electrons at `x`, among nuclei given as (charge, position). -/
noncomputable def coulomb {N : ℕ} (nuclei : List (ℝ × Space)) (x : Fin N → Space) : ℝ :=
  ∑ i, ((∑ j ∈ Finset.Iio i, 1 / ‖x i - x j‖) - (nuclei.map fun n => n.1 / ‖x i - n.2‖).sum)

/-- The Coulomb repulsion of the nuclei, with each pair counted once. -/
noncomputable def nuclearRepulsion : List (ℝ × Space) → ℝ
  | [] => 0
  | n :: rest => (rest.map fun m => n.1 * m.1 / ‖n.2 - m.2‖).sum + nuclearRepulsion rest

/-- `N` electrons, `up` of them with spin up, among fixed nuclei. -/
noncomputable def molecule (N up : ℕ) (nuclei : List (ℝ × Space)) : Particles N where
  mass _ := 1
  potential x := coulomb nuclei x + nuclearRepulsion nuclei
  Allowed := Pauli up

/-- The same particles, with a further condition on their wave function. -/
def Particles.restrict {N : ℕ} (S : Particles N) (P : ((Fin N → Space) → ℝ) → Prop) : Particles N :=
  { S with Allowed := fun ψ => S.Allowed ψ ∧ P ψ }

/-- The same particles, with `V` added to their potential energy. -/
def Particles.perturb {N : ℕ} (S : Particles N) (V : (Fin N → Space) → ℝ) : Particles N :=
  { S with potential := fun x => S.potential x + V x }

/-- The energy levels, by the min-max principle. They are counted from 0, with multiplicity. -/
noncomputable def Particles.level {N : ℕ} (S : Particles N) (k : ℕ) : ℝ :=
  sInf {E | ∃ ψ : Fin (k + 1) → (Fin N → Space) → ℝ, ∀ c : Fin (k + 1) → ℝ, ∑ a, c a ^ 2 = 1 →
    S.IsState (∑ a, c a • ψ a) ∧ S.energy (∑ a, c a • ψ a) ≤ E}

noncomputable def mean {N : ℕ} (f ψ : (Fin N → Space) → ℝ) : ℝ :=
  ∫ x, f x * ψ x ^ 2

/-- The value of `A` in the ground state, or its least value if there are several: the lower limit of
`A ψ` as the energy of `ψ` tends to the lowest. -/
noncomputable def Particles.groundValue {N : ℕ} (S : Particles N) (A : ((Fin N → Space) → ℝ) → ℝ) : ℝ :=
  sSup {a | ∃ ε > 0, ∀ ψ, S.IsState ψ → S.energy ψ ≤ S.groundEnergy + ε → a ≤ A ψ}

/-- Moving point charges, among any fixed nuclei. Particles with the same label are identical and have
the same spin projection. They are bosons if that label is in `bosons`, and otherwise fermions. -/
noncomputable def moving (N : ℕ) (mass charge : Fin N → ℝ) (label : Fin N → ℕ) (bosons : List ℕ)
    (fixed : List (ℝ × Space)) : Particles N where
  mass := mass
  potential x := (∑ i, ((∑ j ∈ Finset.Iio i, charge i * charge j / ‖x i - x j‖) +
    (fixed.map fun n => charge i * n.1 / ‖x i - n.2‖).sum)) + nuclearRepulsion fixed
  Allowed ψ := ∀ i j, i ≠ j → label i = label j →
    ∀ x, ψ (x ∘ Equiv.swap i j) = if label i ∈ bosons then ψ x else -ψ x

noncomputable def nuclei : List (ℝ × Space) :=
  [(4, !₂[0, 0, -1.468]), (3, !₂[2.898, 0, 1.754]), (3, !₂[-2.898, 0, 1.754]),
   (1, !₂[2.465, 0, -2.326]), (1, !₂[-2.465, 0, -2.326])]

noncomputable def particles : Particles 13 :=
  moving 13
    (mass := ![1, 1, 1, 1, 1, 1, 1, 1, 1, 1, 1, 1, 1])
    (charge := ![-1, -1, -1, -1, -1, -1, -1, -1, -1, -1, -1, -1, 1])
    (label := ![0, 0, 0, 0, 0, 0, 1, 1, 1, 1, 1, 1, 2])
    (bosons := []) (fixed := nuclei)

noncomputable def quantity : ℝ :=
  (molecule 12 6 nuclei).groundEnergy - particles.groundEnergy

def Claim (bound : ℝ) : Prop :=
  bound ≤ quantity
```

No numerical facts are assumed, so `Facts` below is just `True`.

## Proof

Comments that start with `-->` or `/->` are Lean's own output: what is new in the first goal and its hypotheses before the next tactic, apart from very long entries. In them, … is a subterm that hasn't changed since that goal or hypothesis was last shown.

```lean
set_option maxHeartbeats 1000000
noncomputable section
section Gen
variable {X : Type} [NormedAddCommGroup X] [NormedSpace ℝ X]
def Test (f : X → ℝ) := ContDiff ℝ (⊤:ℕ∞) f ∧ HasCompactSupport f
lemma Test.c {f : X → ℝ} (h : Test f) : Continuous f := h.1.continuous
lemma Test.d {f : X → ℝ} (h : Test f) : Differentiable ℝ f := h.1.differentiable (by simp)
lemma Test.dc {f : X → ℝ} (h : Test f) (v : X) : Continuous fun x => fderiv ℝ f x v :=
  (h.1.continuous_fderiv (by simp)).clm_apply continuous_const
variable [MeasureSpace X] [BorelSpace X] [FiniteDimensional ℝ X] [(volume : Measure X).IsAddHaarMeasure]
lemma Test.iv {f V : X → ℝ} (h : Test f) (v : LocallyIntegrable V) : Integrable fun x => V x*f x^2 :=
  v.integrable_smul_right_of_hasCompactSupport (h.c.pow 2) (h.2.comp_left (g:=fun t:ℝ=>t^2) (by simp))
lemma Test.i {f : X → ℝ} (h : Test f) : Integrable fun x => f x^2 := by
  simpa using h.iv (locallyIntegrable_const 1)
lemma Test.id {f : X → ℝ} (h : Test f) (v : X) : Integrable fun x => fderiv ℝ f x v^2 :=
  by
  have a : HasCompactSupport fun x => fderiv ℝ f x v := h.2.fderiv_apply ℝ v
  simp only [pow_two]
  --> ⊢ Integrable (fun x => (fderiv ℝ f x) v * (fderiv ℝ f x) v) volume
  exact ((h.dc v).mul (h.dc v)).integrable_of_hasCompactSupport a.mul_left
def LI (V : X → ℝ) : Prop := LocallyIntegrable V
lemma lic (c : ℝ) : LI fun _ : X => c := locallyIntegrable_const c
lemma lia {f g : X → ℝ} (a : LI f) (b : LI g) : LI fun x => f x+g x := LocallyIntegrable.add a b
lemma lis {f g : X → ℝ} (a : LI f) (b : LI g) : LI fun x => f x-g x := LocallyIntegrable.sub a b
lemma lim' {f : X → ℝ} (c : ℝ) (a : LI f) : LI fun x => c*f x := LocallyIntegrable.smul a c
lemma lisum {I : Type} (s : Finset I) {f : I → X → ℝ} (h : ∀ i∈s, LI (f i)) : LI fun x => ∑ i∈s, f i x := locallyIntegrable_finset_sum s h
lemma line0 {f g : X → ℝ} (v : X) (hf : Integrable f) (hg : Integrable g)
    (h : ∀ᵐ x : X, ∀ t:ℝ, HasDerivAt (fun t:ℝ => f (x+t•v)) (g (x+t•v)) t) : ∫ x, g x=0 := by
  have m : MeasurePreserving (fun z:ℝ×X => (z.1,z.2+z.1•v)) ((volume.restrict (Set.Ioc 0 1)).prod volume) ((volume.restrict (Set.Ioc 0 1)).prod volume) :=
    (MeasurePreserving.id _).skew_product (g:=fun (t:ℝ) (x:X) => x+t•v) (by fun_prop) (.of_forall fun t => map_add_right_eq_self _ _)
  have i : Integrable (fun z:ℝ×X => g (z.2+z.1•v)) ((volume.restrict (Set.Ioc 0 1)).prod volume) :=
    m.integrable_comp_of_integrable (hg.comp_snd _)
  have e := integral_integral_swap (f:=fun (t:ℝ) x => g (x+t•v)) i
  --> e : ∫ (x : ℝ) in Set.Ioc 0 1, ∫ (y : X), g (y + x • v) ∂volume = ∫ (y : X), ∫ (x : ℝ) in Set.Ioc 0 1, g (y + x • v) ∂volume
  have e2 : ∫ x, ∫ t in Set.Ioc (0:ℝ) 1, g (x+t•v) = ∫ x, (f (x+v)-f x) := by
    apply integral_congr_ae
    --> ⊢ (fun a => ∫ (t : ℝ) in Set.Ioc 0 1, g (a + t • v)) =ᵐ[volume] fun a => f (a + v) - f a
    filter_upwards [h,i.prod_left_ae] with x a b
    --> x : X;  a : ∀ (t : ℝ), HasDerivAt (fun t => f (x + t • v)) (g (x + t • v)) t
    --> b : Integrable (fun x_1 => g (x + x_1 • v)) (volume.restrict (Set.Ioc 0 1))
    --> ⊢ ∫ (t : ℝ) in Set.Ioc 0 1, g (x + t • v) = f (x + v) - f x
    rw [←intervalIntegral.integral_of_le zero_le_one, intervalIntegral.integral_eq_sub_of_hasDerivAt (fun t _ => a t) ((intervalIntegrable_iff_integrableOn_Ioc_of_le zero_le_one).2 b)]
    --> ⊢ f (x + 1 • v) - f (x + 0 • v) = f (x + v) - f x
    simp
  rw [e2,integral_sub (hf.comp_add_right v) hf] at e
  --> e : ∫ (x : ℝ) in Set.Ioc 0 1, ∫ (y : X), g (y + x • v) ∂volume = (∫ (a : X), f (a + v)) - ∫ (a : X), f a
  simpa [integral_add_right_eq_self] using e
def ZZ (f : X → ℝ) := Integrable f ∧ ∫ x, f x=0
lemma ZZ.add {f g : X → ℝ} (a : ZZ f) (b : ZZ g) : ZZ fun x => f x+g x :=
  ⟨a.1.add b.1,by rw [integral_add a.1 b.1,a.2,b.2,add_zero]⟩
end Gen
lemma li0 : LocallyIntegrable fun x : Space => 1/‖x‖ := by
  apply locallyIntegrable_of_norm_le_rpow (C:=1) (α:=1) (by simp) (by simp)
  · exact .of_forall fun x => by simp [Real.rpow_neg_one]
  · exact Measurable.aestronglyMeasurable (by fun_prop)
lemma lir (z : ℝ) (a : Space) : LI fun x : Space => z/‖x-a‖ := by
  have h := (locallyIntegrable_map_homeomorph (Homeomorph.addRight (-a)) (μ:=volume) (f:=fun x:Space => 1/‖x‖)).1 (by
    --> ⊢ LocallyIntegrable (fun x => 1 / ‖x‖) (Measure.map (⇑(Homeomorph.addRight (-a))) volume)
    rw [Homeomorph.coe_addRight,map_add_right_eq_self]; /-> ⊢ LocallyIntegrable (fun x => 1 / ‖x‖) volume -/ exact li0)
  --> h : LocallyIntegrable ((fun x => 1 / ‖x‖) ∘ ⇑(Homeomorph.addRight (-a))) volume
  simpa [div_eq_mul_inv,sub_eq_add_neg] using lim' z h
abbrev ee (k : Fin 3) : Space := EuclideanSpace.single k 1
def nn (a x : Space) (k : Fin 3) := (x k-a k)/‖x-a‖
def dd (f : Space → ℝ) (x : Space) (k : Fin 3) := fderiv ℝ f x (ee k)
lemma nsq (x : Space) : ‖x‖^2=x 0^2+x 1^2+x 2^2 := by simp [EuclideanSpace.norm_sq_eq,Fin.sum_univ_three]
lemma aek (a : Space) (k : Fin 3) : ∀ᵐ x : Space, x k≠a k :=
  (PiLp.volume_preserving_ofLp (Fin 3)).quasiMeasurePreserving.ae (Measure.ae_eval_ne (fun _:Fin 3 => (volume:Measure ℝ)) k (a k))
lemma ael (a : Space) (k : Fin 3) : ∀ᵐ x : Space, ∀ t:ℝ, ‖x+t•ee k-a‖≠0 := by
  obtain ⟨j,hj⟩ := exists_ne k
  filter_upwards [aek a j] with x h t e
  rw [norm_eq_zero,sub_eq_zero] at e
  apply h; simp [←e,hj]
lemma aep (a : Space) : ∀ᵐ x : Space, 0<‖x-a‖ := (ael a 0).mono fun x h => by simpa using h 0
lemma inn {f : Space → ℝ} (h : Integrable f) (a k) : Integrable fun x => nn a x k*f x := by
  refine h.bdd_mul (c:=1) (Measurable.aestronglyMeasurable (by unfold nn; fun_prop)) (.of_forall fun x => ?_)
  --> x : Space  ⊢ ‖nn a x k‖ ≤ 1
  rw [nn,norm_div,norm_norm]
  --> ⊢ ‖x.ofLp k - a.ofLp k‖ / ‖x - a‖ ≤ 1
  exact div_le_one_of_le₀ (PiLp.norm_apply_le (x-a) k) (norm_nonneg _)
lemma dl (x v : Space) (t : ℝ) : HasDerivAt (fun t:ℝ => x+t•v) v t := by
  simpa using ((hasDerivAt_id t).smul_const v).const_add x
lemma dr {x a : Space} {k} {t : ℝ} (h : ‖x+t•ee k-a‖≠0) : HasDerivAt (fun t:ℝ => ‖x+t•ee k-a‖) (nn a (x+t•ee k) k) t := by
  have := ((dl x (ee k) t).sub_const a).norm_sq.sqrt (pow_ne_zero 2 h)
  --> this : HasDerivAt (fun y => √(‖x + y • ee k - a‖ ^ 2)) (2 * inner ℝ (x + t • ee k - a) (ee k) / (2 * √(‖x + t • ee k - a‖ ^ 2))) t
  simp only [Real.sqrt_sq (norm_nonneg _)] at this
  --> this : HasDerivAt (fun y => ‖x + y • ee k - a‖) (2 * inner ℝ (x + t • ee k - a) (ee k) / (2 * ‖x + t • ee k - a‖)) t
  refine this.congr_deriv ?_
  --> ⊢ 2 * inner ℝ (x + t • ee k - a) (ee k) / (2 * ‖x + t • ee k - a‖) = nn a (x + t • ee k) k
  rw [mul_div_mul_left _ _ two_ne_zero,EuclideanSpace.inner_single_right]; /-> ⊢ 1 * (starRingEnd ((fun x => ℝ) k)) ((x + t • ee k - a).ofLp k) / ‖x + t • ee k - a‖ = nn a (x + t • ee k) k -/ simp [nn]
lemma n1 {a x : Space} (h : 0<‖x-a‖) : ∑ k, nn a x k^2=1 := by
  simp only [nn,Fin.sum_univ_three]; field_simp; rw [nsq]; /-> ⊢ (x.ofLp 0 - a.ofLp 0) ^ 2 + (x.ofLp 1 - a.ofLp 1) ^ 2 + (x.ofLp 2 - a.ofLp 2) ^ 2 = (x - a).ofLp 0 ^ 2 + (x - a).ofLp 1 ^ 2 + (x - a).ofLp 2 ^ 2 -/ rfl
lemma ibp {f : Space → ℝ} (h : Test f) (a b : Space) (m : ℝ) (G H : ℝ → ℝ)
    (d : ∀ x, HasDerivAt G (H (‖x-a‖+m*‖x-b‖)) (‖x-a‖+m*‖x-b‖))
    (c : Continuous fun x => H (‖x-a‖+m*‖x-b‖)) :
    ZZ fun x => (H (‖x-a‖+m*‖x-b‖)*(1+m*∑ k,nn a x k*nn b x k)+2*G (‖x-a‖+m*‖x-b‖)/‖x-a‖)*f x^2+2*G (‖x-a‖+m*‖x-b‖)*f x*∑ k,nn a x k*dd f x k := by
  let g := fun x => G (‖x-a‖+m*‖x-b‖)
  let u := fun x => H (‖x-a‖+m*‖x-b‖)
  have cg : Continuous g := continuous_iff_continuousAt.2 fun x => (d x).continuousAt.comp (f:=fun x => ‖x-a‖+m*‖x-b‖) (by fun_prop)
  have i1 : Integrable fun x => u x*f x^2 := h.iv c.locallyIntegrable
  have i2 : Integrable fun x => 1/‖x-a‖*(g x*f x*f x) := LocallyIntegrable.integrable_smul_right_of_hasCompactSupport (lir 1 a) ((cg.mul h.c).mul h.c) h.2.mul_left
  have i3 (k) : Integrable fun x => g x*dd f x k*f x := ((cg.mul (h.dc _)).mul h.c).integrable_of_hasCompactSupport h.2.mul_left
  let w := fun k x => nn a x k*(nn a x k*(u x*f x^2)+m*(nn b x k*(u x*f x^2))+2*(g x*dd f x k*f x)-nn a x k*(1/‖x-a‖*(g x*f x*f x)))+1/‖x-a‖*(g x*f x*f x)
  have z (k) : ZZ (w k) := by
    have i : Integrable (w k) := (inn ((((inn i1 a k).add ((inn i1 b k).const_mul m)).add ((i3 k).const_mul 2)).sub (inn i2 a k)) a k).add i2
    refine ⟨i,line0 (ee k) (inn (h.iv cg.locallyIntegrable) a k) i ?_⟩
    --> ⊢ ∀ᵐ (x : Space), ∀ (t : ℝ), HasDerivAt (fun t => nn a (x + t • ee k) k * (g (x + t • ee k) * f (x + t • ee k) ^ 2)) (w k (x + t • ee k)) t
    filter_upwards [ael a k,ael b k] with x p q t
    --> x : Space;  p : ∀ (t : ℝ), ‖x + t • ee k - a‖ ≠ 0;  q : ∀ (t : ℝ), ‖x + t • ee k - b‖ ≠ 0;  t : ℝ
    have d1 := (d (x+t•ee k)).comp t ((dr (p t)).fun_add ((dr (q t)).const_mul m))
    --> d1 : HasDerivAt (G ∘ fun i => ‖x + i • ee k - a‖ + m * ‖x + i • ee k - b‖) (H (‖x + t • ee k - a‖ + m * ‖x + t • ee k - b‖) * (nn a (x + t • ee k) k + m * nn b (x + t • ee k) k)) t
    have d2 := (h.d _).hasFDerivAt.comp_hasDerivAt t (dl x (ee k) t)
    --> d2 : HasDerivAt (f ∘ fun t => x + t • ee k) ((fderiv ℝ f (x + t • ee k)) (ee k)) t
    have d3 : HasDerivAt (fun t:ℝ => (x+t•ee k) k-a k) 1 t := by simpa using (hasDerivAt_id' t).const_add (x k)
    refine ((d3.fun_div (dr (p t)) (p t)).fun_mul (d1.fun_mul (d2.fun_pow 2))).congr_deriv ?_
    have := p t
    --> this : ‖x + t • ee k - a‖ ≠ 0  ⊢ (long)
    simp only [w,g,u,nn,dd,Function.comp]
    generalize x+t•ee k=y at *
    --> y : Space;  d1 : HasDerivAt … (H (‖y - a‖ + m * ‖y - b‖) * (nn a y k + m * nn b y k)) t
    --> d2 : HasDerivAt (f ∘ fun t => x + t • ee k) ((fderiv ℝ f y) (ee k)) t;  this : ‖y - a‖ ≠ 0  ⊢ (long)
    norm_num only; field_simp; ring
  have s := ((z 0).add (z 1)).add (z 2)
  --> s : ZZ fun x => w 0 x + w 1 x + w 2 x
  have cn {f g : Space → ℝ} (s : ZZ f) (e : f=ᵐ[volume]g) : ZZ g := ⟨s.1.congr e,(integral_congr_ae e).symm.trans s.2⟩
  apply cn s
  --> ⊢ (fun x => w 0 x + w 1 x + w 2 x) =ᵐ[volume] …
  filter_upwards [aep a] with x p
  --> x : Space;  p : 0 < ‖x - a‖  ⊢ w 0 x + w 1 x + w 2 x = …
  have e := n1 p
  --> e : ∑ k, nn a x k ^ 2 = 1
  simp only [Fin.sum_univ_three,w,g,u] at e ⊢
  --> e : nn a x 0 ^ 2 + nn a x 1 ^ 2 + nn a x 2 ^ 2 = 1  ⊢ (long)
  linear_combination (H (‖x-a‖+m*‖x-b‖)-G (‖x-a‖+m*‖x-b‖)/‖x-a‖)*f x^2*e
def k3 (f : Space → ℝ) (x : Space) := ∑ k,dd f x k^2/2
lemma ik3 {f} (h : Test f) : Integrable (k3 f) := integrable_finset_sum _ fun k _ => (h.id _).div_const 2
lemma fin0 {f V z : Space → ℝ} (h : Test f) (v : LI V) (E : ℝ) (s : ZZ z)
    (p : ∀ᵐ x, 0≤2*(k3 f x+(E-V x)*f x^2)+z x) : ∫ x,V x*f x^2 ≤ (∫ x,k3 f x)+E*∫ x,f x^2 := by
  have i := (ik3 h).fun_add (h.i.const_mul E)
  --> i : Integrable (fun i => k3 f i + E * f i ^ 2) volume
  have := integral_mono_ae (h.iv v) (i.fun_add (s.1.div_const 2)) (p.mono fun x p => by dsimp only; /-> x : Space;  p : 0 ≤ 2 * (k3 f x + (E - V x) * f x ^ 2) + z x  ⊢ V x * f x ^ 2 ≤ k3 f x + E * f x ^ 2 + z x / 2 -/ linarith)
  --> this : ∫ (x : Space), V x * f x ^ 2 ≤ ∫ (x : Space), k3 f x + E * f x ^ 2 + z x / 2
  rw [integral_add i (s.1.div_const 2),integral_add (ik3 h) (h.i.const_mul E),integral_div,s.2,integral_const_mul] at this
  --> this : ∫ (x : Space), V x * f x ^ 2 ≤ ((∫ (a : Space), k3 f a) + E * ∫ (a : Space), f a ^ 2) + 0 / 2
  linarith
lemma sqr (f x) (F : Fin 3 → ℝ) : 0≤∑ k,(dd f x k+F k*f x)^2 := by positivity
lemma hyd {f} (h : Test f) (a : Space) (z : ℝ) : ∫ x,z/‖x-a‖*f x^2 ≤ (∫ x,k3 f x)+z^2/2*∫ x,f x^2 := by
  apply fin0 h (lir z a) _ (ibp h a a 0 (fun _=>z) (fun _=>0) (fun _=>hasDerivAt_const _ _) continuous_const)
  --> ⊢ ∀ᵐ (x : Space), 0 ≤ 2 * (k3 f x + (z ^ 2 / 2 - z / ‖x - a‖) * f x ^ 2) + ((0 * (1 + 0 * ∑ k, nn a x k * nn a x k) + 2 * z / ‖x - a‖) * f x ^ 2 + 2 * z * f x * ∑ k, nn a x k * dd f x k)
  filter_upwards [aep a] with x p
  --> x : Space;  p : 0 < ‖x - a‖
  have e := n1 p
  --> e : ∑ k, nn a x k ^ 2 = 1
  have s := sqr f x fun k => z*nn a x k
  --> s : 0 ≤ ∑ k, (dd f x k + z * nn a x k * f x) ^ 2
  simp only [k3,Fin.sum_univ_three] at *
  --> e : nn a x 0 ^ 2 + nn a x 1 ^ 2 + nn a x 2 ^ 2 = 1
  --> s : 0 ≤ (dd f x 0 + z * nn a x 0 * f x) ^ 2 + (dd f x 1 + z * nn a x 1 * f x) ^ 2 + (dd f x 2 + z * nn a x 2 * f x) ^ 2
  --> ⊢ 0 ≤ 2 * (dd f x 0 ^ 2 / 2 + dd f x 1 ^ 2 / 2 + dd f x 2 ^ 2 / 2 + (z ^ 2 / 2 - z / ‖x - a‖) * f x ^ 2) + ((0 * (1 + 0 * (nn a x 0 * nn a x 0 + nn a x 1 * nn a x 1 + nn a x 2 * nn a x 2)) + 2 * z / ‖x - a‖) * f x ^ 2 + 2 * z * f x * (nn a x 0 * dd f x 0 + nn a x 1 * dd f x 1 + nn a x 2 * dd f x 2))
  linear_combination s+z^2*f x^2*e
def th (y : ℝ) := 1-2/(Real.exp (2*y)+1)
lemma thd (y) : HasDerivAt th (1-th y^2) y := by
  refine (((hasDerivAt_const y (2:ℝ)).fun_div (((hasDerivAt_id' y).const_mul 2).exp.add_const 1) (by positivity)).const_sub 1).congr_deriv ?_
  --> ⊢ -((0 * (Real.exp (2 * y) + 1) - 2 * (Real.exp (2 * y) * (2 * 1))) / (Real.exp (2 * y) + 1) ^ 2) = 1 - th y ^ 2
  unfold th; field_simp; /-> ⊢ -(0 * (Real.exp (2 * y) + 1) - 2 ^ 2 * Real.exp (2 * y)) = (Real.exp (2 * y) + 1) ^ 2 - (Real.exp (2 * y) + 1 - 2) ^ 2 -/ ring
@[fun_prop] lemma thc : Continuous th := continuous_iff_continuousAt.2 fun y => (thd y).continuousAt
lemma thn (y) : th (-y)= -th y := by unfold th; rw [mul_neg,Real.exp_neg]; field_simp; /-> ⊢ (1 + Real.exp (2 * y) - 2 * Real.exp (2 * y)) * (Real.exp (2 * y) + 1) = -((1 + Real.exp (2 * y)) * (Real.exp (2 * y) + 1 - 2)) -/ ring
lemma thm : Monotone th := fun a b h => by unfold th; gcongr
lemma th0 : th 0=0 := by norm_num [th]
lemma thcc : ConcaveOn ℝ (Set.Ici 0) th := by
  apply AntitoneOn.concaveOn_of_deriv (convex_Ici 0) thc.continuousOn (fun y _ => (thd y).differentiableAt.differentiableWithinAt)
  --> ⊢ AntitoneOn (deriv th) (interior (Set.Ici 0))
  intro a ha b _ h
  --> a : ℝ;  ha : a ∈ interior (Set.Ici 0);  b : ℝ;  x✝ : b ∈ interior (Set.Ici 0);  h : a ≤ b
  --> ⊢ deriv th b ≤ deriv th a
  rw [(thd a).deriv,(thd b).deriv]
  --> ⊢ 1 - th b ^ 2 ≤ 1 - th a ^ 2
  have := thm (show 0≤a from interior_subset ha)
  --> this : th 0 ≤ th a
  rw [th0] at this
  --> this : 0 ≤ th a
  nlinarith [thm h]
lemma ang {d t B M A : ℝ} (hd : 0<d) (hB : 0≤B) (ht : |t|≤d) (p : M≤A*d^2) (q : M≤2*d*B*th (B*d)) : M≤A*(d^2-t^2)+2*t*B*th (B*t) := by
  wlog h : 0≤t generalizing t
  --> this : ∀ {t : ℝ}, |t| ≤ d → 0 ≤ t → M ≤ A * (d ^ 2 - t ^ 2) + 2 * t * B * th (B * t);  h : ¬0 ≤ t
  · simpa [thn] using this (t:= -t) (by simpa) (by linarith)
  --> h : 0 ≤ t
  rw [abs_of_nonneg h] at ht
  --> ht : t ≤ d
  obtain ⟨u,rfl⟩ : ∃ u,t=u*d := ⟨t/d,by field_simp⟩
  --> ⊢ M ≤ A * (d ^ 2 - (u * d) ^ 2) + 2 * (u * d) * B * th (B * (u * d))
  have u0 : 0≤u := by nlinarith
  have u1 : 0≤1-u := by nlinarith
  have c := thcc.2 (Set.mem_Ici.2 le_rfl) (Set.mem_Ici.2 (mul_nonneg hB hd.le)) u1 u0 (by ring)
  --> c : (1 - u) • th 0 + u • th (B * d) ≤ th ((1 - u) • 0 + u • (B * d))
  simp only [th0,smul_eq_mul,mul_zero,zero_add,mul_left_comm u B] at c
  --> c : u * th (B * d) ≤ th (B * (u * d))
  linarith [mul_le_mul_of_nonneg_left c (mul_nonneg h hB),mul_le_mul_of_nonneg_left q (sq_nonneg u),mul_le_mul_of_nonneg_left p (show 0≤1-u^2 by nlinarith)]
def OK (d E : ℝ) := ∃ a b B : ℝ, a*b=a-6 ∧ 0≤B ∧ b^2-b+2*d*(6-a)≤(a^2-B^2)*d^2 ∧ b^2-b+2*d*(6-a)≤2*d*B*th (B*d) ∧ 2*a^2≤E
lemma alg {r s d a b B T c : ℝ} (hr : 0<r) (hs : 0<s) (hd : 0<d) (e : a*b=a-6) (hc : c=(r^2+s^2-d^2)/(2*r*s))
    (h : b^2-b+2*d*(6-a)≤(a^2-B^2)*(d^2-(r-s)^2)+2*(r-s)*B*T) :
    0≤4*a^2-12/r-12/s+(-b/(r+s+d)^2-(a+b/(r+s+d))^2)*(2+2*c)-B^2*(2-2*c)+2*(a+b/(r+s+d))*(1/r+1/s)-2*B*T*(1/r-1/s) := by
  have p : 0≤((a^2-B^2)*(d^2-(r-s)^2)+2*(r-s)*B*T-(b^2-b+2*d*(6-a))+2*d*b^2/(r+s+d)+2*(r+s-d)*(a-6-a*b))/(r*s) := by
    have := sub_nonneg.2 h
    --> this : 0 ≤ (a ^ 2 - B ^ 2) * (d ^ 2 - (r - s) ^ 2) + 2 * (r - s) * B * T - (b ^ 2 - b + 2 * d * (6 - a))
    rw [e,sub_self,mul_zero]; /-> ⊢ 0 ≤ (… + 0) / (r * s) -/ positivity
  refine p.trans_eq ?_
  --> ⊢ ((a ^ 2 - B ^ 2) * (d ^ 2 - (r - s) ^ 2) + 2 * (r - s) * B * T - (b ^ 2 - b + 2 * d * (6 - a)) + 2 * d * b ^ 2 / (r + s + d) + 2 * (r + s - d) * (a - 6 - a * b)) / (r * s) = …
  rw [hc]; field_simp; ring
lemma two {f} (h : Test f) (p q : Space) {E} (hd : 0<‖p-q‖) (o : OK ‖p-q‖ E) : ∫ x,(6/‖x-p‖+6/‖x-q‖)*f x^2 ≤ (∫ x,k3 f x)+E*∫ x,f x^2 := by
  obtain ⟨a,b,B,e,hB,o1,o2,o3⟩ := o
  --> a b B : ℝ;  e : a * b = a - 6;  hB : 0 ≤ B
  --> o1 : b ^ 2 - b + 2 * ‖p - q‖ * (6 - a) ≤ (a ^ 2 - B ^ 2) * ‖p - q‖ ^ 2
  --> o2 : b ^ 2 - b + 2 * ‖p - q‖ * (6 - a) ≤ 2 * ‖p - q‖ * B * th (B * ‖p - q‖);  o3 : 2 * a ^ 2 ≤ E
  have z (u v) := ibp h u v 1 (fun s=>a+b/(s+‖p-q‖)) (fun s=> -b/(s+‖p-q‖)^2)
    (fun x => (((hasDerivAt_const _ b).fun_div ((hasDerivAt_id' _).add_const _) (by positivity)).const_add a).congr_deriv (by simp))
    (continuous_const.div (by fun_prop) fun x => by positivity)
  --> z : ∀ (u v : Space), ZZ fun x => (-b / (‖x - u‖ + 1 * ‖x - v‖ + ‖p - q‖) ^ 2 * (1 + 1 * ∑ k, nn u x k * nn v x k) + 2 * (a + b / (‖x - u‖ + 1 * ‖x - v‖ + ‖p - q‖)) / ‖x - u‖) * f x ^ 2 + 2 * (a + b / (‖x - u‖ + 1 * ‖x - v‖ + ‖p - q‖)) * f x * ∑ k, nn u x k * dd f x k
  have w (u v) := ibp h u v (-1) (fun s=> -B*th (B*s)) (fun s=> -B^2*(1-th (B*s)^2))
    (fun x => (((thd _).comp _ ((hasDerivAt_id' _).const_mul B)).const_mul (-B)).congr_deriv (by ring)) (by fun_prop)
  --> w : ∀ (u v : Space), ZZ fun x => (-B ^ 2 * (1 - th (B * (‖x - u‖ + -1 * ‖x - v‖)) ^ 2) * (1 + -1 * ∑ k, nn u x k * nn v x k) + 2 * (-B * th (B * (‖x - u‖ + -1 * ‖x - v‖))) / ‖x - u‖) * f x ^ 2 + 2 * (-B * th (B * (‖x - u‖ + -1 * ‖x - v‖))) * f x * ∑ k, nn u x k * dd f x k
  apply fin0 h (lia (lir 6 p) (lir 6 q)) _ (((z p q).add (z q p)).add ((w p q).add (w q p)))
  clear z w
  filter_upwards [aep p,aep q] with x r s
  --> x : Space;  r : 0 < ‖x - p‖;  s : 0 < ‖x - q‖  ⊢ (long)
  have c : ∑ k,nn p x k*nn q x k=(‖x-p‖^2+‖x-q‖^2-‖p-q‖^2)/(2*‖x-p‖*‖x-q‖) := by
    simp only [nsq,nn,Fin.sum_univ_three,PiLp.sub_apply]; field_simp; /-> ⊢ ((x.ofLp 0 - p.ofLp 0) * (x.ofLp 0 - q.ofLp 0) + (x.ofLp 1 - p.ofLp 1) * (x.ofLp 1 - q.ofLp 1) + (x.ofLp 2 - p.ofLp 2) * (x.ofLp 2 - q.ofLp 2)) * 2 = (x.ofLp 0 - p.ofLp 0) ^ 2 + (x.ofLp 1 - p.ofLp 1) ^ 2 + (x.ofLp 2 - p.ofLp 2) ^ 2 + ((x.ofLp 0 - q.ofLp 0) ^ 2 + (x.ofLp 1 - q.ofLp 1) ^ 2 + (x.ofLp 2 - q.ofLp 2) ^ 2) - ((p.ofLp 0 - q.ofLp 0) ^ 2 + (p.ofLp 1 - q.ofLp 1) ^ 2 + (p.ofLp 2 - q.ofLp 2) ^ 2) -/ ring
  have l := mul_nonneg (alg r s hd e c (ang hd hB (by simpa [norm_sub_rev q p] using abs_norm_sub_norm_le (x-p) (x-q)) o1 o2)) (sq_nonneg (f x))
  --> l : 0 ≤ (4 * a ^ 2 - 12 / ‖x - p‖ - 12 / ‖x - q‖ + (-b / (‖x - p‖ + ‖x - q‖ + ‖p - q‖) ^ 2 - (a + b / (‖x - p‖ + ‖x - q‖ + ‖p - q‖)) ^ 2) * (2 + 2 * ∑ k, nn p x k * nn q x k) - B ^ 2 * (2 - 2 * ∑ k, nn p x k * nn q x k) + 2 * (a + b / (‖x - p‖ + ‖x - q‖ + ‖p - q‖)) * (1 / ‖x - p‖ + 1 / ‖x - q‖) - 2 * B * th (B * (‖x - p‖ - ‖x - q‖)) * (1 / ‖x - p‖ - 1 / ‖x - q‖)) * f x ^ 2
  --> ⊢ (long)
  have e1 := n1 r
  --> e1 : ∑ k, nn p x k ^ 2 = 1  ⊢ (long)
  have e2 := n1 s
  --> e2 : ∑ k, nn q x k ^ 2 = 1  ⊢ (long)
  have t : th (B*(‖x-q‖-‖x-p‖))= -th (B*(‖x-p‖-‖x-q‖)) := by rw [←thn]; congr 1; /-> ⊢ B * (‖x - q‖ - ‖x - p‖) = -(B * (‖x - p‖ - ‖x - q‖)) -/ ring
  simp only [one_mul,neg_one_mul,←sub_eq_add_neg,t,add_comm ‖x-q‖ ‖x-p‖]
  generalize th (B*(‖x-p‖-‖x-q‖))=T at *
  --> T : ℝ;  l : 0 ≤ (… - 2 * B * T * (1 / ‖x - p‖ - 1 / ‖x - q‖)) * f x ^ 2
  --> t : th (B * (‖x - q‖ - ‖x - p‖)) = -T  ⊢ (long)
  generalize a+b/(‖x-p‖+‖x-q‖+‖p-q‖)=A at *
  --> A : ℝ
  --> l : 0 ≤ (… + (… - A ^ 2) * (2 + 2 * ∑ k, nn p x k * nn q x k) - … + 2 * A * (1 / ‖x - p‖ + 1 / ‖x - q‖) - …) * f x ^ 2
  --> ⊢ (long)
  generalize -b/(‖x-p‖+‖x-q‖+‖p-q‖)^2=A' at *
  --> A' : ℝ
  --> l : 0 ≤ (… + (A' - A ^ 2) * (2 + 2 * ∑ k, nn p x k * nn q x k) - … + 2 * A * (1 / ‖x - p‖ + 1 / ‖x - q‖) - …) * f x ^ 2
  --> ⊢ (long)
  have S := sqr f x fun k => (A-B*T)*nn p x k+(A+B*T)*nn q x k
  --> S : 0 ≤ ∑ k, (dd f x k + ((A - B * T) * nn p x k + (A + B * T) * nn q x k) * f x) ^ 2  ⊢ (long)
  simp only [k3,Fin.sum_univ_three] at l e1 e2 S ⊢
  --> l : 0 ≤ (… + (A' - A ^ 2) * (2 + 2 * (nn p x 0 * nn q x 0 + nn p x 1 * nn q x 1 + nn p x 2 * nn q x 2)) - B ^ 2 * (2 - 2 * (nn p x 0 * nn q x 0 + nn p x 1 * nn q x 1 + nn p x 2 * nn q x 2)) + 2 * A * (1 / ‖x - p‖ + 1 / ‖x - q‖) - …) * f x ^ 2
  --> e1 : nn p x 0 ^ 2 + nn p x 1 ^ 2 + nn p x 2 ^ 2 = 1
  --> e2 : nn q x 0 ^ 2 + nn q x 1 ^ 2 + nn q x 2 ^ 2 = 1
  --> S : 0 ≤ (dd f x 0 + ((A - B * T) * nn p x 0 + (A + B * T) * nn q x 0) * f x) ^ 2 + (dd f x 1 + ((A - B * T) * nn p x 1 + (A + B * T) * nn q x 1) * f x) ^ 2 + (dd f x 2 + ((A - B * T) * nn p x 2 + (A + B * T) * nn q x 2) * f x) ^ 2
  --> ⊢ (long)
  linear_combination l+S+(A-B*T)^2*f x^2*e1+(A+B*T)^2*f x^2*e2+2*f x^2*o3
lemma okm (a b B l : ℝ) {d E : ℝ} (hd : l≤d) (hE : 2*a^2≤E)
    (h : 0<l ∧ a*b=a-6 ∧ 0≤B ∧ 0≤b^2-b ∧ 0≤a^2-B^2 ∧ (b^2-b)/l+2*(6-a)≤(a^2-B^2)*l ∧ (b^2-b)/l+2*(6-a)≤2*B*(1-2/(∑ i∈Finset.range 12,(2*(B*l))^i/(i.factorial:ℝ)+1))) : OK d E := by
  obtain ⟨l0,e,b0,b1,a0,p,q⟩ := h
  --> l0 : 0 < l;  e : a * b = a - 6;  b0 : 0 ≤ B;  b1 : 0 ≤ b ^ 2 - b;  a0 : 0 ≤ a ^ 2 - B ^ 2
  --> p : (b ^ 2 - b) / l + 2 * (6 - a) ≤ (a ^ 2 - B ^ 2) * l
  --> q : (b ^ 2 - b) / l + 2 * (6 - a) ≤ 2 * B * (1 - 2 / (∑ i ∈ Finset.range 12, (2 * (B * l)) ^ i / ↑i.factorial + 1))
  have d0 := l0.trans_le hd
  --> d0 : 0 < d
  have m : (b^2-b)/d≤(b^2-b)/l := by gcongr
  have t : 1-2/(∑ i∈Finset.range 12,(2*(B*l))^i/(i.factorial:ℝ)+1)≤th (B*d) := by
    refine le_trans ?_ (thm (mul_le_mul_of_nonneg_left hd b0))
    --> ⊢ 1 - 2 / (∑ i ∈ Finset.range 12, (2 * (B * l)) ^ i / ↑i.factorial + 1) ≤ th (B * l)
    unfold th; gcongr; /-> ⊢ ∑ i ∈ Finset.range 12, (2 * (B * l)) ^ i / ↑i.factorial ≤ Real.exp (2 * (B * l)) -/ exact Real.sum_le_exp_of_nonneg (by positivity) _
  have p' : (b^2-b)/d≤(a^2-B^2)*d-2*(6-a) := by linarith [mul_le_mul_of_nonneg_left hd a0]
  have q' : (b^2-b)/d≤2*B*th (B*d)-2*(6-a) := by linarith [mul_le_mul_of_nonneg_left t b0]
  rw [div_le_iff₀ d0] at p' q'
  --> p' : b ^ 2 - b ≤ ((a ^ 2 - B ^ 2) * d - 2 * (6 - a)) * d
  --> q' : b ^ 2 - b ≤ (2 * B * th (B * d) - 2 * (6 - a)) * d
  exact ⟨a,b,B,e,b0,by linarith,by linarith,hE⟩
lemma dmax (y : ℝ) : HasDerivAt (fun t:ℝ => max t 0^2) (2*max y 0) y := …  -- left out, as it's proved elsewhere
def gg (Z w r : ℝ) := Z*max (1-w*r^2) 0^2
def gh (Z w r : ℝ) := -4*Z*w*r*max (1-w*r^2) 0
def LL (Z w r : ℝ) := (Z-gg Z w r)/r-gh Z w r/2+gg Z w r^2/2
lemma gd (Z w r) : HasDerivAt (gg Z w) (gh Z w r) r :=
  (((dmax _).comp r (((hasDerivAt_pow 2 r).const_mul w).const_sub 1)).const_mul Z).congr_deriv (by unfold gh; norm_num only; /-> ⊢ Z * (2 * max (1 - w * r ^ 2) 0 * -(w * (2 * r ^ 1))) = -4 * Z * w * r * max (1 - w * r ^ 2) 0 -/ ring)
lemma out (Z w R : ℝ) {r : ℝ} (h : R≤r) (p : 0<R ∧ 0≤Z ∧ 0≤w ∧ 1≤w*R^2) : gg Z w r=0 ∧ LL Z w r≤Z/R := by
  obtain ⟨a,b,c,d⟩ := p
  --> a : 0 < R;  b : 0 ≤ Z;  c : 0 ≤ w;  d : 1 ≤ w * R ^ 2
  have : w*R^2≤w*r^2 := by gcongr
  have : max (1-w*r^2) 0=0 := max_eq_right (by linarith)
  simp [LL,gg,gh,this]; /-> ⊢ Z / r ≤ Z / R -/ gcongr
lemma ins (Z w : ℝ) {r : ℝ} (h : 0<r) (p : 0≤1-w*r^2) : LL Z w r=Z*w*r*(4-3*w*r^2)+Z^2*(1-w*r^2)^4/2 := by
  simp only [LL,gg,gh,max_eq_left p]; field_simp; /-> ⊢ Z * ((1 - (1 - w * r ^ 2) ^ 2) * 2 - -(w * r ^ 2 * (1 - w * r ^ 2) * 4) + Z * r * (1 - w * r ^ 2) ^ 4) = Z * r * (w * r * 2 * (4 - w * r ^ 2 * 3) + Z * (1 - w * r ^ 2) ^ 4) -/ ring
def c0 : Space := !₂[0,0,-1.468]
def c1 : Space := !₂[2.898,0,1.754]
def c2 : Space := !₂[-2.898,0,1.754]
def c3 : Space := !₂[2.465,0,-2.326]
def c4 : Space := !₂[-2.465,0,-2.326]
def U (x : Space) := 4/‖x-c0‖+3/‖x-c1‖+3/‖x-c2‖+1/‖x-c3‖+1/‖x-c4‖
lemma liU : LI U := lia (lia (lia (lia (lir _ _) (lir _ _)) (lir _ _)) (lir _ _)) (lir _ _)
lemma tri (x a b : Space) (D : ℝ) (h : D^2≤‖a-b‖^2) : D≤‖x-a‖+‖x-b‖ := by
  have := dist_triangle_left a b x
  simp only [dist_eq_norm] at this
  exact (le_of_sq_le_sq h (norm_nonneg _)).trans this
lemma up {d e l : ℝ} (h : 0<d) (p : d≤l) (q : e≤20.756+7.1/l) : e≤20.756+7.1/d := q.trans (by gcongr)
lemma cv181 {d : ℝ} (h : 0<d) (p : 6.34473≤d) : OK d (20.756+7.1/d) := by
  exact okm 3.145088 (1-6/3.145088) 2.9914038 6.34473 p (le_add_of_le_of_nonneg (by norm_num) (by positivity)) (by norm_num [Finset.sum_range_succ,Nat.factorial])
lemma cv180 {d : ℝ} (h : 0<d) (p : 2.74052≤d) : OK d (20.756+7.1/d) := by
  rcases le_total 6.34473 d with q|q
  --> q : 6.34473 ≤ d
  · exact cv181 h q
  --> q : d ≤ 6.34473
  exact okm 3.307192 (1-6/3.307192) 2.9623476 2.74052 p (up h q (by norm_num)) (by norm_num [Finset.sum_range_succ,Nat.factorial])

-- Left out here: 180 repetitive declarations (cv179, cv178, cv177, …, cv0).
lemma cover {d : ℝ} (h : 0<d) : OK d (20.756+7.1/d) := by
  rcases le_total 0.13855 d with q|q
  --> q : 0.13855 ≤ d
  · exact cv0 h q
  --> q : d ≤ 0.13855
  exact ⟨6,0,0,by norm_num,le_rfl,by nlinarith,by simp,up h q (by norm_num)⟩
lemma pol4 {r : ℝ} (h : 0<r) (b : r≤2) : LL 4 (1/4) r+2*(0.693+0.16*r+0.07*r^2)+2*(0.384+0.147*r+0.242*r^2)≤10.91 := by
  rw [ins _ _ h (by nlinarith)]
  --> ⊢ 4 * (1 / 4) * r * (4 - 3 * (1 / 4) * r ^ 2) + 4 ^ 2 * (1 - 1 / 4 * r ^ 2) ^ 4 / 2 + … + … ≤ 10.91
  have a := h.le
  --> a : 0 ≤ r
  rcases le_total r (1) with b|a
  --> b : r ≤ 1
  · rcases le_total r (1/2) with b|a
    --> b : r ≤ 1 / 2
    · rcases le_total r (1/4) with b|a
      --> b : r ≤ 1 / 4
      · have H (i j : ℕ) := mul_nonneg (pow_nonneg (sub_nonneg.2 a) i) (pow_nonneg (sub_nonneg.2 b) j)
        --> H : ∀ (i j : ℕ), 0 ≤ (r - 0) ^ i * (1 / 4 - r) ^ j
        linarith [H 0 8,H 1 7,H 2 6,H 3 5,H 4 4,H 5 3,H 6 2,H 7 1,H 8 0]
      --> a : 1 / 4 ≤ r
      · have H (i j : ℕ) := mul_nonneg (pow_nonneg (sub_nonneg.2 a) i) (pow_nonneg (sub_nonneg.2 b) j)
        --> H : ∀ (i j : ℕ), 0 ≤ (r - 1 / 4) ^ i * (1 / 2 - r) ^ j
        linarith [H 0 8,H 1 7,H 2 6,H 3 5,H 4 4,H 5 3,H 6 2,H 7 1,H 8 0]
    --> a : 1 / 2 ≤ r
    · have H (i j : ℕ) := mul_nonneg (pow_nonneg (sub_nonneg.2 a) i) (pow_nonneg (sub_nonneg.2 b) j)
      --> H : ∀ (i j : ℕ), 0 ≤ (r - 1 / 2) ^ i * (1 - r) ^ j
      linarith [H 0 8,H 1 7,H 2 6,H 3 5,H 4 4,H 5 3,H 6 2,H 7 1,H 8 0]
  --> a : 1 ≤ r
  · have H (i j : ℕ) := mul_nonneg (pow_nonneg (sub_nonneg.2 a) i) (pow_nonneg (sub_nonneg.2 b) j)
    --> H : ∀ (i j : ℕ), 0 ≤ (r - 1) ^ i * (2 - r) ^ j
    linarith [H 0 8,H 1 7,H 2 6,H 3 5,H 4 4,H 5 3,H 6 2,H 7 1,H 8 0]
lemma pol3 {r : ℝ} (h : 0<r) (b : r≤2) : LL 3 (1/4) r≤5 := …  -- left out, as it's much like another proof
lemma pol1 {r : ℝ} (h : 0<r) (b : r≤(3/5)) : LL 1 (25/9) r≤3.2 := by
  rw [ins _ _ h (by nlinarith)]
  --> ⊢ 1 * (25 / 9) * r * (4 - 3 * (25 / 9) * r ^ 2) + 1 ^ 2 * (1 - 25 / 9 * r ^ 2) ^ 4 / 2 ≤ 3.2
  have a := h.le
  --> a : 0 ≤ r
  rcases le_total r (3/10) with b|a
  --> b : r ≤ 3 / 10
  · have H (i j : ℕ) := mul_nonneg (pow_nonneg (sub_nonneg.2 a) i) (pow_nonneg (sub_nonneg.2 b) j)
    --> H : ∀ (i j : ℕ), 0 ≤ (r - 0) ^ i * (3 / 10 - r) ^ j
    linarith [H 0 8,H 1 7,H 2 6,H 3 5,H 4 4,H 5 3,H 6 2,H 7 1,H 8 0]
  --> a : 3 / 10 ≤ r
  · have H (i j : ℕ) := mul_nonneg (pow_nonneg (sub_nonneg.2 a) i) (pow_nonneg (sub_nonneg.2 b) j)
    --> H : ∀ (i j : ℕ), 0 ≤ (r - 3 / 10) ^ i * (3 / 5 - r) ^ j
    linarith [H 0 8,H 1 7,H 2 6,H 3 5,H 4 4,H 5 3,H 6 2,H 7 1,H 8 0]
lemma five (x : Space) (p0 : 0<‖x-c0‖) (p1 : 0<‖x-c1‖) (p2 : 0<‖x-c2‖) (p3 : 0<‖x-c3‖) (p4 : 0<‖x-c4‖) : LL 4 (1/4) ‖x-c0‖+LL 3 (1/4) ‖x-c1‖+LL 3 (1/4) ‖x-c2‖+LL 1 (25/9) ‖x-c3‖+LL 1 (25/9) ‖x-c4‖≤10.91 ∧ gg 4 (1/4) ‖x-c0‖*gg 3 (1/4) ‖x-c1‖=0 ∧ gg 4 (1/4) ‖x-c0‖*gg 3 (1/4) ‖x-c2‖=0 ∧ gg 4 (1/4) ‖x-c0‖*gg 1 (25/9) ‖x-c3‖=0 ∧ gg 4 (1/4) ‖x-c0‖*gg 1 (25/9) ‖x-c4‖=0 ∧ gg 3 (1/4) ‖x-c1‖*gg 3 (1/4) ‖x-c2‖=0 ∧ gg 3 (1/4) ‖x-c1‖*gg 1 (25/9) ‖x-c3‖=0 ∧ gg 3 (1/4) ‖x-c1‖*gg 1 (25/9) ‖x-c4‖=0 ∧ gg 3 (1/4) ‖x-c2‖*gg 1 (25/9) ‖x-c3‖=0 ∧ gg 3 (1/4) ‖x-c2‖*gg 1 (25/9) ‖x-c4‖=0 ∧ gg 1 (25/9) ‖x-c3‖*gg 1 (25/9) ‖x-c4‖=0 := by
  have t01 := tri x c0 c1 4.33 (by rw [nsq]; simp [c0,c1]; /-> ⊢ 4.33 ^ 2 ≤ 2.898 ^ 2 + (-1.468 - 1.754) ^ 2 -/ norm_num)
  --> t01 : 4.33 ≤ ‖x - c0‖ + ‖x - c1‖
  have t02 := tri x c0 c2 4.33 (by rw [nsq]; simp [c0,c2]; norm_num)
  --> t02 : 4.33 ≤ ‖x - c0‖ + ‖x - c2‖
  have t03 := tri x c0 c3 2.61 (by rw [nsq]; simp [c0,c3]; /-> ⊢ 2.61 ^ 2 ≤ 2.465 ^ 2 + (-1.468 + 2.326) ^ 2 -/ norm_num)
  --> t03 : 2.61 ≤ ‖x - c0‖ + ‖x - c3‖
  have t04 := tri x c0 c4 2.61 (by rw [nsq]; simp [c0,c4]; norm_num)
  --> t04 : 2.61 ≤ ‖x - c0‖ + ‖x - c4‖
  have t12 := tri x c1 c2 4.1 (by rw [nsq]; simp [c1,c2]; /-> ⊢ 4.1 ^ 2 ≤ (2.898 + 2.898) ^ 2 -/ norm_num)
  --> t12 : 4.1 ≤ ‖x - c1‖ + ‖x - c2‖
  have t13 := tri x c1 c3 4.1 (by rw [nsq]; simp [c1,c3]; /-> ⊢ 4.1 ^ 2 ≤ (2.898 - 2.465) ^ 2 + (1.754 + 2.326) ^ 2 -/ norm_num)
  --> t13 : 4.1 ≤ ‖x - c1‖ + ‖x - c3‖
  have t14 := tri x c1 c4 4.1 (by rw [nsq]; simp [c1,c4]; /-> ⊢ 4.1 ^ 2 ≤ (2.898 + 2.465) ^ 2 + (1.754 + 2.326) ^ 2 -/ norm_num)
  --> t14 : 4.1 ≤ ‖x - c1‖ + ‖x - c4‖
  have t23 := tri x c2 c3 4.1 (by rw [nsq]; simp [c2,c3]; /-> ⊢ 4.1 ^ 2 ≤ (-2.898 - 2.465) ^ 2 + (1.754 + 2.326) ^ 2 -/ norm_num)
  --> t23 : 4.1 ≤ ‖x - c2‖ + ‖x - c3‖
  have t24 := tri x c2 c4 4.1 (by rw [nsq]; simp [c2,c4]; /-> ⊢ 4.1 ^ 2 ≤ (-2.898 + 2.465) ^ 2 + (1.754 + 2.326) ^ 2 -/ norm_num)
  --> t24 : 4.1 ≤ ‖x - c2‖ + ‖x - c4‖
  have t34 := tri x c3 c4 4.1 (by rw [nsq]; simp [c3,c4]; /-> ⊢ 4.1 ^ 2 ≤ (2.465 + 2.465) ^ 2 -/ norm_num)
  --> t34 : 4.1 ≤ ‖x - c3‖ + ‖x - c4‖
  rcases le_total ‖x-c0‖ 2 with h|h0
  --> h : ‖x - c0‖ ≤ 2
  · have P := pol4 p0 h
    --> P : LL 4 (1 / 4) ‖x - c0‖ + 2 * (0.693 + 0.16 * ‖x - c0‖ + 7e-2 * ‖x - c0‖ ^ 2) + 2 * (0.384 + 0.147 * ‖x - c0‖ + 0.242 * ‖x - c0‖ ^ 2) ≤ 10.91
    obtain ⟨a1,b1⟩ := out 3 (1/4) (4.33-‖x-c0‖) (r:=‖x-c1‖) (by linarith) ⟨by linarith,by norm_num,by norm_num,by nlinarith only [h]⟩
    --> a1 : gg 3 (1 / 4) ‖x - c1‖ = 0;  b1 : LL 3 (1 / 4) ‖x - c1‖ ≤ 3 / (4.33 - ‖x - c0‖)
    have d1 : 3/(4.33-‖x-c0‖)≤0.693+0.16*‖x-c0‖+0.07*‖x-c0‖^2 := by
      rw [div_le_iff₀ (by linarith)]; /-> ⊢ 3 ≤ (0.693 + 0.16 * ‖x - c0‖ + 7e-2 * ‖x - c0‖ ^ 2) * (4.33 - ‖x - c0‖) -/ nlinarith only [h,p0,mul_nonneg (sq_nonneg ‖x-c0‖) (sub_nonneg.2 h)]
    obtain ⟨a2,b2⟩ := out 3 (1/4) (4.33-‖x-c0‖) (r:=‖x-c2‖) (by linarith) ⟨by linarith,by norm_num,by norm_num,by nlinarith only [h]⟩
    --> a2 : gg 3 (1 / 4) ‖x - c2‖ = 0;  b2 : LL 3 (1 / 4) ‖x - c2‖ ≤ 3 / (4.33 - ‖x - c0‖)
    have d2 : 3/(4.33-‖x-c0‖)≤0.693+0.16*‖x-c0‖+0.07*‖x-c0‖^2 := by
      rw [div_le_iff₀ (by linarith)]; nlinarith only [h,p0,mul_nonneg (sq_nonneg ‖x-c0‖) (sub_nonneg.2 h)]
    obtain ⟨a3,b3⟩ := out 1 (25/9) (2.61-‖x-c0‖) (r:=‖x-c3‖) (by linarith) ⟨by linarith,by norm_num,by norm_num,by nlinarith only [h]⟩
    --> a3 : gg 1 (25 / 9) ‖x - c3‖ = 0;  b3 : LL 1 (25 / 9) ‖x - c3‖ ≤ 1 / (2.61 - ‖x - c0‖)
    have d3 : 1/(2.61-‖x-c0‖)≤0.384+0.147*‖x-c0‖+0.242*‖x-c0‖^2 := by
      rw [div_le_iff₀ (by linarith)]; /-> ⊢ 1 ≤ (0.384 + 0.147 * ‖x - c0‖ + 0.242 * ‖x - c0‖ ^ 2) * (2.61 - ‖x - c0‖) -/ nlinarith only [h,p0,mul_nonneg (sq_nonneg ‖x-c0‖) (sub_nonneg.2 h)]
    obtain ⟨a4,b4⟩ := out 1 (25/9) (2.61-‖x-c0‖) (r:=‖x-c4‖) (by linarith) ⟨by linarith,by norm_num,by norm_num,by nlinarith only [h]⟩
    --> a4 : gg 1 (25 / 9) ‖x - c4‖ = 0;  b4 : LL 1 (25 / 9) ‖x - c4‖ ≤ 1 / (2.61 - ‖x - c0‖)
    have d4 : 1/(2.61-‖x-c0‖)≤0.384+0.147*‖x-c0‖+0.242*‖x-c0‖^2 := by
      rw [div_le_iff₀ (by linarith)]; nlinarith only [h,p0,mul_nonneg (sq_nonneg ‖x-c0‖) (sub_nonneg.2 h)]
    exact ⟨by linarith,by simp only [a1,a2,a3,a4,mul_zero,zero_mul,and_self]⟩
  --> h0 : 2 ≤ ‖x - c0‖
  rcases le_total ‖x-c1‖ 2 with h|h1
  --> h : ‖x - c1‖ ≤ 2
  · have P := pol3 p1 h
    --> P : LL 3 (1 / 4) ‖x - c1‖ ≤ 5
    obtain ⟨a0,b0⟩ := out 4 (1/4) 2 (r:=‖x-c0‖) (by linarith) (by norm_num)
    --> a0 : gg 4 (1 / 4) ‖x - c0‖ = 0;  b0 : LL 4 (1 / 4) ‖x - c0‖ ≤ 4 / 2
    obtain ⟨a2,b2⟩ := out 3 (1/4) 2 (r:=‖x-c2‖) (by linarith) (by norm_num)
    --> a2 : gg 3 (1 / 4) ‖x - c2‖ = 0;  b2 : LL 3 (1 / 4) ‖x - c2‖ ≤ 3 / 2
    obtain ⟨a3,b3⟩ := out 1 (25/9) 2 (r:=‖x-c3‖) (by linarith) (by norm_num)
    --> a3 : gg 1 (25 / 9) ‖x - c3‖ = 0;  b3 : LL 1 (25 / 9) ‖x - c3‖ ≤ 1 / 2
    obtain ⟨a4,b4⟩ := out 1 (25/9) 2 (r:=‖x-c4‖) (by linarith) (by norm_num)
    --> a4 : gg 1 (25 / 9) ‖x - c4‖ = 0;  b4 : LL 1 (25 / 9) ‖x - c4‖ ≤ 1 / 2
    exact ⟨by linarith,by simp only [a0,a2,a3,a4,mul_zero,zero_mul,and_self]⟩
  --> h1 : 2 ≤ ‖x - c1‖
  rcases le_total ‖x-c2‖ 2 with h|h2
  --> h : ‖x - c2‖ ≤ 2
  · have P := pol3 p2 h
    --> P : LL 3 (1 / 4) ‖x - c2‖ ≤ 5
    obtain ⟨a0,b0⟩ := out 4 (1/4) 2 (r:=‖x-c0‖) (by linarith) (by norm_num)
    --> a0 : gg 4 (1 / 4) ‖x - c0‖ = 0;  b0 : LL 4 (1 / 4) ‖x - c0‖ ≤ 4 / 2
    obtain ⟨a1,b1⟩ := out 3 (1/4) 2 (r:=‖x-c1‖) (by linarith) (by norm_num)
    --> a1 : gg 3 (1 / 4) ‖x - c1‖ = 0;  b1 : LL 3 (1 / 4) ‖x - c1‖ ≤ 3 / 2
    obtain ⟨a3,b3⟩ := out 1 (25/9) 2 (r:=‖x-c3‖) (by linarith) (by norm_num)
    --> a3 : gg 1 (25 / 9) ‖x - c3‖ = 0;  b3 : LL 1 (25 / 9) ‖x - c3‖ ≤ 1 / 2
    obtain ⟨a4,b4⟩ := out 1 (25/9) 2 (r:=‖x-c4‖) (by linarith) (by norm_num)
    --> a4 : gg 1 (25 / 9) ‖x - c4‖ = 0;  b4 : LL 1 (25 / 9) ‖x - c4‖ ≤ 1 / 2
    exact ⟨by linarith,by simp only [a0,a1,a3,a4,mul_zero,zero_mul,and_self]⟩
  --> h2 : 2 ≤ ‖x - c2‖
  rcases le_total ‖x-c3‖ (3/5) with h|h3
  --> h : ‖x - c3‖ ≤ 3 / 5
  · have P := pol1 p3 h
    --> P : LL 1 (25 / 9) ‖x - c3‖ ≤ 3.2
    obtain ⟨a0,b0⟩ := out 4 (1/4) 2 (r:=‖x-c0‖) (by linarith) (by norm_num)
    --> a0 : gg 4 (1 / 4) ‖x - c0‖ = 0;  b0 : LL 4 (1 / 4) ‖x - c0‖ ≤ 4 / 2
    obtain ⟨a1,b1⟩ := out 3 (1/4) 2 (r:=‖x-c1‖) (by linarith) (by norm_num)
    --> a1 : gg 3 (1 / 4) ‖x - c1‖ = 0;  b1 : LL 3 (1 / 4) ‖x - c1‖ ≤ 3 / 2
    obtain ⟨a2,b2⟩ := out 3 (1/4) 2 (r:=‖x-c2‖) (by linarith) (by norm_num)
    --> a2 : gg 3 (1 / 4) ‖x - c2‖ = 0;  b2 : LL 3 (1 / 4) ‖x - c2‖ ≤ 3 / 2
    obtain ⟨a4,b4⟩ := out 1 (25/9) 2 (r:=‖x-c4‖) (by linarith) (by norm_num)
    --> a4 : gg 1 (25 / 9) ‖x - c4‖ = 0;  b4 : LL 1 (25 / 9) ‖x - c4‖ ≤ 1 / 2
    exact ⟨by linarith,by simp only [a0,a1,a2,a4,mul_zero,zero_mul,and_self]⟩
  --> h3 : 3 / 5 ≤ ‖x - c3‖
  rcases le_total ‖x-c4‖ (3/5) with h|h4
  --> h : ‖x - c4‖ ≤ 3 / 5
  · have P := pol1 p4 h
    --> P : LL 1 (25 / 9) ‖x - c4‖ ≤ 3.2
    obtain ⟨a0,b0⟩ := out 4 (1/4) 2 (r:=‖x-c0‖) (by linarith) (by norm_num)
    --> a0 : gg 4 (1 / 4) ‖x - c0‖ = 0;  b0 : LL 4 (1 / 4) ‖x - c0‖ ≤ 4 / 2
    obtain ⟨a1,b1⟩ := out 3 (1/4) 2 (r:=‖x-c1‖) (by linarith) (by norm_num)
    --> a1 : gg 3 (1 / 4) ‖x - c1‖ = 0;  b1 : LL 3 (1 / 4) ‖x - c1‖ ≤ 3 / 2
    obtain ⟨a2,b2⟩ := out 3 (1/4) 2 (r:=‖x-c2‖) (by linarith) (by norm_num)
    --> a2 : gg 3 (1 / 4) ‖x - c2‖ = 0;  b2 : LL 3 (1 / 4) ‖x - c2‖ ≤ 3 / 2
    obtain ⟨a3,b3⟩ := out 1 (25/9) 2 (r:=‖x-c3‖) (by linarith) (by norm_num)
    --> a3 : gg 1 (25 / 9) ‖x - c3‖ = 0;  b3 : LL 1 (25 / 9) ‖x - c3‖ ≤ 1 / 2
    exact ⟨by linarith,by simp only [a0,a1,a2,a3,mul_zero,zero_mul,and_self]⟩
  --> h4 : 3 / 5 ≤ ‖x - c4‖
  obtain ⟨a0,b0⟩ := out 4 (1/4) _ h0 (by norm_num)
  --> a0 : gg 4 (1 / 4) ‖x - c0‖ = 0;  b0 : LL 4 (1 / 4) ‖x - c0‖ ≤ 4 / 2
  obtain ⟨a1,b1⟩ := out 3 (1/4) _ h1 (by norm_num)
  --> a1 : gg 3 (1 / 4) ‖x - c1‖ = 0;  b1 : LL 3 (1 / 4) ‖x - c1‖ ≤ 3 / 2
  obtain ⟨a2,b2⟩ := out 3 (1/4) _ h2 (by norm_num)
  --> a2 : gg 3 (1 / 4) ‖x - c2‖ = 0;  b2 : LL 3 (1 / 4) ‖x - c2‖ ≤ 3 / 2
  obtain ⟨a3,b3⟩ := out 1 (25/9) _ h3 (by norm_num)
  --> a3 : gg 1 (25 / 9) ‖x - c3‖ = 0;  b3 : LL 1 (25 / 9) ‖x - c3‖ ≤ 1 / (3 / 5)
  obtain ⟨a4,b4⟩ := out 1 (25/9) _ h4 (by norm_num)
  --> a4 : gg 1 (25 / 9) ‖x - c4‖ = 0;  b4 : LL 1 (25 / 9) ‖x - c4‖ ≤ 1 / (3 / 5)
  exact ⟨by linarith,by simp only [a0,a1,a2,a3,zero_mul,and_self]⟩
lemma nuc {f} (h : Test f) : ∫ x,U x*f x^2≤(∫ x,k3 f x)+10.91*∫ x,f x^2 := by
  have z (a Z w) := ibp h a a 0 (gg Z w) (gh Z w) (fun _=>gd _ _ _) (by unfold gh; /-> a : Space;  Z w : ℝ  ⊢ Continuous fun x => -4 * Z * w * (‖x - a‖ + 0 * ‖x - a‖) * max (1 - w * (‖x - a‖ + 0 * ‖x - a‖) ^ 2) 0 -/ fun_prop)
  --> z : ∀ (a : Space) (Z w : ℝ), ZZ fun x => (gh Z w (‖x - a‖ + 0 * ‖x - a‖) * (1 + 0 * ∑ k, nn a x k * nn a x k) + 2 * gg Z w (‖x - a‖ + 0 * ‖x - a‖) / ‖x - a‖) * f x ^ 2 + 2 * gg Z w (‖x - a‖ + 0 * ‖x - a‖) * f x * ∑ k, nn a x k * dd f x k
  apply fin0 h liU _ (ZZ.add (z c0 4 (1/4)) <| ZZ.add (z c1 3 (1/4)) <| ZZ.add (z c2 3 (1/4)) <| ZZ.add (z c3 1 (25/9)) <| (z c4 1 (25/9)))
  filter_upwards [aep c0,aep c1,aep c2,aep c3,aep c4] with x p0 p1 p2 p3 p4
  --> x : Space;  p0 : 0 < ‖x - c0‖;  p1 : 0 < ‖x - c1‖;  p2 : 0 < ‖x - c2‖;  p3 : 0 < ‖x - c3‖
  --> p4 : 0 < ‖x - c4‖  ⊢ (long)
  obtain ⟨l,e01,e02,e03,e04,e12,e13,e14,e23,e24,e34⟩ := five x p0 p1 p2 p3 p4
  --> l : LL 4 (1 / 4) ‖x - c0‖ + LL 3 (1 / 4) ‖x - c1‖ + LL 3 (1 / 4) ‖x - c2‖ + LL 1 (25 / 9) ‖x - c3‖ + LL 1 (25 / 9) ‖x - c4‖ ≤ 10.91
  --> e01 : gg 4 (1 / 4) ‖x - c0‖ * gg 3 (1 / 4) ‖x - c1‖ = 0
  --> e02 : gg 4 (1 / 4) ‖x - c0‖ * gg 3 (1 / 4) ‖x - c2‖ = 0
  --> e03 : gg 4 (1 / 4) ‖x - c0‖ * gg 1 (25 / 9) ‖x - c3‖ = 0
  --> e04 : gg 4 (1 / 4) ‖x - c0‖ * gg 1 (25 / 9) ‖x - c4‖ = 0
  --> e12 : gg 3 (1 / 4) ‖x - c1‖ * gg 3 (1 / 4) ‖x - c2‖ = 0
  --> e13 : gg 3 (1 / 4) ‖x - c1‖ * gg 1 (25 / 9) ‖x - c3‖ = 0
  --> e14 : gg 3 (1 / 4) ‖x - c1‖ * gg 1 (25 / 9) ‖x - c4‖ = 0
  --> e23 : gg 3 (1 / 4) ‖x - c2‖ * gg 1 (25 / 9) ‖x - c3‖ = 0
  --> e24 : gg 3 (1 / 4) ‖x - c2‖ * gg 1 (25 / 9) ‖x - c4‖ = 0
  --> e34 : gg 1 (25 / 9) ‖x - c3‖ * gg 1 (25 / 9) ‖x - c4‖ = 0  ⊢ (long)
  have S := sqr f x fun k => gg 4 (1/4) ‖x-c0‖*nn c0 x k+gg 3 (1/4) ‖x-c1‖*nn c1 x k+gg 3 (1/4) ‖x-c2‖*nn c2 x k+gg 1 (25/9) ‖x-c3‖*nn c3 x k+gg 1 (25/9) ‖x-c4‖*nn c4 x k
  --> S : 0 ≤ ∑ k, (dd f x k + (gg 4 (1 / 4) ‖x - c0‖ * nn c0 x k + gg 3 (1 / 4) ‖x - c1‖ * nn c1 x k + gg 3 (1 / 4) ‖x - c2‖ * nn c2 x k + gg 1 (25 / 9) ‖x - c3‖ * nn c3 x k + gg 1 (25 / 9) ‖x - c4‖ * nn c4 x k) * f x) ^ 2
  --> ⊢ (long)
  linear_combination (norm := skip) S+2*f x^2*l+gg 4 (1/4) ‖x-c0‖^2*f x^2*n1 p0+gg 3 (1/4) ‖x-c1‖^2*f x^2*n1 p1+gg 3 (1/4) ‖x-c2‖^2*f x^2*n1 p2+gg 1 (25/9) ‖x-c3‖^2*f x^2*n1 p3+gg 1 (25/9) ‖x-c4‖^2*f x^2*n1 p4+2*f x^2*(∑ k,nn c0 x k*nn c1 x k)*e01+2*f x^2*(∑ k,nn c0 x k*nn c2 x k)*e02+2*f x^2*(∑ k,nn c0 x k*nn c3 x k)*e03+2*f x^2*(∑ k,nn c0 x k*nn c4 x k)*e04+2*f x^2*(∑ k,nn c1 x k*nn c2 x k)*e12+2*f x^2*(∑ k,nn c1 x k*nn c3 x k)*e13+2*f x^2*(∑ k,nn c1 x k*nn c4 x k)*e14+2*f x^2*(∑ k,nn c2 x k*nn c3 x k)*e23+2*f x^2*(∑ k,nn c2 x k*nn c4 x k)*e24+2*f x^2*(∑ k,nn c3 x k*nn c4 x k)*e34
  apply le_of_eq
  simp only [U,k3,LL,Fin.sum_univ_three,zero_mul,add_zero]
  ring
abbrev Cf (n : ℕ) := Fin n → Space
instance haarCf (n) : (volume : Measure (Cf n)).IsAddHaarMeasure := Measure.pi.isAddHaarMeasure _
section Sl
variable {n : ℕ} (i : Fin (n+1))
def J (p : Space) (y : Cf n) : Cf (n+1) := i.insertNth p y
@[simp] lemma J1 (p y) : J i p y i=p := by simp [J]
@[simp] lemma J2 (p y j) : J i p y (i.succAbove j)=y j := by simp [J]
lemma Ji {F : Cf (n+1) → ℝ} : Integrable (fun z:Space×Cf n => F (J i z.1 z.2)) (volume.prod volume) ↔ Integrable F :=
  (volume_preserving_piFinSuccAbove (fun _=>Space) i).symm.integrable_comp_emb (MeasurableEquiv.measurableEmbedding _)
lemma Je (F : Cf (n+1) → ℝ) : ∫ x,F x=∫ z:Space×Cf n,F (J i z.1 z.2) ∂(volume.prod volume) :=
  ((volume_preserving_piFinSuccAbove (fun _=>Space) i).symm.integral_comp' F).symm
lemma Jc : ContDiff ℝ (⊤:ℕ∞) fun z:Space×Cf n => J i z.1 z.2 := by
  rw [contDiff_pi,i.forall_iff_succAbove]; simp only [J1,J2]
  exact ⟨by fun_prop,fun j => by fun_prop⟩
lemma T1 {f} (h : Test f) (y) : Test fun p => f (J i p y) :=
  ⟨h.1.comp ((Jc i).comp (contDiff_id.prodMk contDiff_const)),.intro (h.2.image (continuous_apply i)) fun p q => by
    by_contra c; exact q ⟨_,subset_tsupport _ c,by simp⟩⟩
lemma T2 {f} (h : Test f) (p) : Test fun y => f (J i p y) :=
  ⟨h.1.comp ((Jc i).comp (contDiff_const.prodMk contDiff_id)),.intro (h.2.image (f:=fun (x:Cf (n+1)) j => x (i.succAbove j)) (by fun_prop)) fun p q => by
    by_contra c; exact q ⟨_,subset_tsupport _ c,by simp⟩⟩
def Ki {n} (i : Fin n) (f : Cf n → ℝ) (x : Cf n) := ∑ k,fderiv ℝ f x (Pi.single i (ee k))^2/2
lemma iK {n} (i : Fin n) {f} (h : Test f) : Integrable (Ki i f) := integrable_finset_sum _ fun k _ => (h.id _).div_const 2
lemma K1 {f} (h : Test f) (p y) : Ki i f (J i p y)=k3 (fun p => f (J i p y)) p := by
  refine Finset.sum_congr rfl fun k _ => ?_
  --> k : Fin 3;  x✝ : k ∈ Finset.univ
  --> ⊢ (fderiv ℝ f (J i p y)) (Pi.single i (ee k)) ^ 2 / 2 = dd (fun p => f (J i p y)) p k ^ 2 / 2
  rw [dd,←(h.d _).lineDeriv_eq_fderiv,←((T1 i h y).d _).lineDeriv_eq_fderiv]
  --> ⊢ lineDeriv ℝ f (J i p y) (Pi.single i (ee k)) ^ 2 / 2 = lineDeriv ℝ (fun p => f (J i p y)) p (ee k) ^ 2 / 2
  have (t:ℝ) : J i p y+t•(Pi.single i (ee k):Cf (n+1))=J i (p+t•ee k) y := by
    rw [funext_iff,i.forall_iff_succAbove]; /-> ⊢ (J i p y + t • Pi.single i (ee k)) i = J i (p + t • ee k) y i ∧ ∀ (i_1 : Fin n), (J i p y + t • Pi.single i (ee k)) (i.succAbove i_1) = J i (p + t • ee k) y (i.succAbove i_1) -/ simp
  simp only [lineDeriv,this]
lemma K2 {f} (h : Test f) (p y j) : Ki (i.succAbove j) f (J i p y)=Ki j (fun y => f (J i p y)) y := by
  refine Finset.sum_congr rfl fun k _ => ?_
  --> k : Fin 3;  x✝ : k ∈ Finset.univ
  --> ⊢ (fderiv ℝ f (J i p y)) (Pi.single (i.succAbove j) (ee k)) ^ 2 / 2 = (fderiv ℝ (fun y => f (J i p y)) y) (Pi.single j (ee k)) ^ 2 / 2
  rw [←(h.d _).lineDeriv_eq_fderiv,←((T2 i h p).d _).lineDeriv_eq_fderiv]
  --> ⊢ lineDeriv ℝ f (J i p y) (Pi.single (i.succAbove j) (ee k)) ^ 2 / 2 = lineDeriv ℝ (fun y => f (J i p y)) y (Pi.single j (ee k)) ^ 2 / 2
  have (t:ℝ) : J i p y+t•(Pi.single (i.succAbove j) (ee k):Cf (n+1))=J i p (y+t•(Pi.single j (ee k):Cf n)) := by
    rw [funext_iff,i.forall_iff_succAbove]; /-> ⊢ (J i p y + …) i = J i p (y + t • Pi.single j (ee k)) i ∧ ∀ (i_1 : Fin n), (J i p y + t • Pi.single (i.succAbove j) (ee k)) (i.succAbove i_1) = J i p (y + t • Pi.single j (ee k)) (i.succAbove i_1) -/ simp [Pi.single_apply]
  simp only [lineDeriv,this]
lemma liJ {V : Space → ℝ} (v : LI V) (c : Cf n → Space) (hc : Continuous c) : LI fun x:Cf (n+1) => V (x i-c fun j => x (i.succAbove j)) := by
  refine locallyIntegrable_iff.2 fun K k => ?_
  --> K : Set (Cf (n + 1));  k : IsCompact K
  --> ⊢ IntegrableOn (fun x => V (x i - c fun j => x (i.succAbove j))) K volume
  have a := k.image (f:=fun x:Cf (n+1) => x i-c fun j => x (i.succAbove j)) (by fun_prop)
  --> a : IsCompact ((fun x => x i - c fun j => x (i.succAbove j)) '' K)
  have b := k.image (f:=fun (x:Cf (n+1)) j => x (i.succAbove j)) (by fun_prop)
  --> b : IsCompact ((fun x j => x (i.succAbove j)) '' K)
  have A := (LocallyIntegrable.integrableOn_isCompact v a).integrable_indicator a.measurableSet
  --> A : Integrable (((fun x => x i - c fun j => x (i.succAbove j)) '' K).indicator V) volume
  have B := (LocallyIntegrable.integrableOn_isCompact (lic 1) b).integrable_indicator b.measurableSet
  --> B : Integrable (((fun x j => x (i.succAbove j)) '' K).indicator fun x => 1) volume
  have m : MeasurePreserving (fun z:Cf n×Space => (z.1,z.2-c z.1)) (volume.prod volume) (volume.prod volume) :=
    (MeasurePreserving.id _).skew_product (g:=fun y p => p-c y) (Continuous.measurable (by fun_prop)) (.of_forall fun t => (measurePreserving_sub_right _ _).map_eq)
  have I := ((volume_preserving_piFinSuccAbove (fun _=>Space) i).integrable_comp_of_integrable (m.integrable_comp_of_integrable (B.mul_prod A)).swap).integrableOn (s:=K)
  --> I : IntegrableOn ((((fun z => ((fun x j => x (i.succAbove j)) '' K).indicator (fun x => 1) z.1 * ((fun x => x i - c fun j => x (i.succAbove j)) '' K).indicator V z.2) ∘ fun z => (z.1, z.2 - c z.1)) ∘ Prod.swap) ∘ ⇑(MeasurableEquiv.piFinSuccAbove (fun x => Space) i)) K volume
  refine I.congr_fun (fun x hx => ?_) k.measurableSet
  --> x : Cf (n + 1);  hx : x ∈ K
  --> ⊢ ((((fun z => ((fun x j => x (i.succAbove j)) '' K).indicator (fun x => 1) z.1 * ((fun x => x i - c fun j => x (i.succAbove j)) '' K).indicator V z.2) ∘ fun z => (z.1, z.2 - c z.1)) ∘ Prod.swap) ∘ ⇑(MeasurableEquiv.piFinSuccAbove (fun x => Space) i)) x = …
  simp only [Function.comp]
  --> ⊢ … (fun x => 1) (… x).swap.1 * ((fun x => x i - c fun j => x (i.succAbove j)) '' K).indicator V (((MeasurableEquiv.piFinSuccAbove (fun x => Space) i) x).swap.2 - c ((MeasurableEquiv.piFinSuccAbove (fun x => Space) i) x).swap.1) = …
  rw [Set.indicator_of_mem (by exact ⟨x,hx,rfl⟩),Set.indicator_of_mem (by exact ⟨x,hx,rfl⟩),one_mul]; /-> ⊢ V (((MeasurableEquiv.piFinSuccAbove (fun x => Space) i) x).swap.2 - c ((MeasurableEquiv.piFinSuccAbove (fun x => Space) i) x).swap.1) = V (x i - c fun j => x (i.succAbove j)) -/ rfl
lemma liUi : LI fun x:Cf (n+1) => U (x i) := by simpa using liJ i liU (fun _=>0) continuous_const
lemma lip (j) (h : j≠i) : LI fun x:Cf (n+1) => 1/‖x i-x j‖ := by
  obtain ⟨k,rfl⟩ := Fin.exists_succAbove_eq h
  exact liJ i li0 (fun y=>y k) (by fun_prop)
lemma nucN {f : Cf (n+1) → ℝ} (h : Test f) : ∫ x,U (x i)*f x^2≤(∫ x,Ki i f x)+10.91*∫ x,f x^2 := by
  have a := (Ji i).2 (h.iv (liUi i))
  --> a : Integrable (fun z => U (J i z.1 z.2 i) * f (J i z.1 z.2) ^ 2) (volume.prod volume)
  have b := (Ji i).2 ((iK i h).fun_add (h.i.const_mul 10.91))
  --> b : Integrable (fun z => Ki i f (J i z.1 z.2) + 10.91 * f (J i z.1 z.2) ^ 2) (volume.prod volume)
  rw [←integral_const_mul,←integral_add (iK i h) (h.i.const_mul _),Je i,Je i,integral_prod_symm _ a,integral_prod_symm _ b]
  --> ⊢ ∫ (y : Cf n) (x : Space), U (J i (x, y).1 (x, y).2 i) * f (J i (x, y).1 (x, y).2) ^ 2 ≤ ∫ (y : Cf n) (x : Space), Ki i f (J i (x, y).1 (x, y).2) + 10.91 * f (J i (x, y).1 (x, y).2) ^ 2
  refine integral_mono a.integral_prod_right b.integral_prod_right fun y => ?_
  --> y : Cf n  ⊢ ∫ (x : Space), … ≤ ∫ (x : Space), …
  have t := T1 i h y
  --> t : Test fun p => f (J i p y)
  simp only [J1,K1 i h]
  --> ⊢ ∫ (x : Space), U x * f (J i x y) ^ 2 ≤ ∫ (x : Space), k3 (fun p => f (J i p y)) x + 10.91 * f (J i x y) ^ 2
  rw [integral_add (ik3 t) (t.i.const_mul _),integral_const_mul]
  --> ⊢ … ≤ (∫ (a : Space), k3 (fun p => f (J i p y)) a) + 10.91 * ∫ (a : Space), f (J i a y) ^ 2
  exact nuc t
end Sl
def W (x : Cf 12) := ∑ i,∑ j∈Finset.Iio i,1/‖x i-x j‖
lemma liW : LI W := lisum _ fun i _ => lisum _ fun j h => lip i j (Finset.mem_Iio.1 h).ne
abbrev Mo := molecule 12 6 nuclei
abbrev NR := nuclearRepulsion nuclei
lemma Us (c : ℝ) (x : Space) : (nuclei.map fun n => c*n.1/‖x-n.2‖).sum=c*U x := by
  simp only [nuclei,U,c0,c1,c2,c3,c4,List.map,List.sum_cons,List.sum_nil]; /-> ⊢ c * 4 / ‖x - !₂[0, 0, -1.468]‖ + (c * 3 / ‖x - !₂[2.898, 0, 1.754]‖ + (c * 3 / ‖x - !₂[-2.898, 0, 1.754]‖ + (c * 1 / ‖x - !₂[2.465, 0, -2.326]‖ + (c * 1 / ‖x - !₂[-2.465, 0, -2.326]‖ + 0)))) = c * (4 / ‖x - !₂[0, 0, -1.468]‖ + 3 / ‖x - !₂[2.898, 0, 1.754]‖ + 3 / ‖x - !₂[-2.898, 0, 1.754]‖ + 1 / ‖x - !₂[2.465, 0, -2.326]‖ + 1 / ‖x - !₂[-2.465, 0, -2.326]‖) -/ ring
lemma pot (x) : Mo.potential x=W x-∑ i,U (x i)+NR := by
  have := Us 1
  --> this : ∀ (x : Space), (List.map (fun n => 1 * n.1 / ‖x - n.2‖) nuclei).sum = 1 * U x
  simp only [one_mul] at this
  --> this : ∀ (x : Space), (List.map (fun n => n.1 / ‖x - n.2‖) nuclei).sum = U x
  simp only [molecule,coulomb,this,W,Finset.sum_sub_distrib]
def de (f : Cf 12 → ℝ) (x : Cf 12) := ∑ i,(Ki i f x-U (x i)*f x^2)+W x*f x^2+NR*f x^2
lemma ene (f) : Mo.energy f=∫ x,de f x := by
  unfold Particles.energy; congr 1; funext x
  --> x : Fin 12 → Space  ⊢ kinetic Mo.mass f x + Mo.potential x * f x ^ 2 = de f x
  rw [pot]; simp only [kinetic,molecule,de,Ki,mul_one,Finset.sum_sub_distrib,←Finset.sum_mul,ee]; /-> ⊢ ∑ x_1, ∑ x_2, (fderiv ℝ f x) (Pi.single x_1 (EuclideanSpace.single x_2 1)) ^ 2 / 2 + (W x - ∑ i, U (x i) + NR) * f x ^ 2 = ∑ x_1, ∑ x_2, (fderiv ℝ f x) (Pi.single x_1 (EuclideanSpace.single x_2 1)) ^ 2 / 2 - (∑ i, U (x i)) * f x ^ 2 + W x * f x ^ 2 + NR * f x ^ 2 -/ ring
lemma ide0 {f : Cf 12 → ℝ} (h : Test f) (i) : Integrable fun x => Ki i f x-U (x i)*f x^2 := (iK i h).sub (h.iv (liUi i))
lemma ide {f} (h : Test f) : Integrable (de f) := ((integrable_finset_sum _ fun i _=>ide0 h i).add (h.iv liW)).add (h.i.const_mul _)
lemma ens {f} (h : Test f) : ∫ x,de f x=∑ i,((∫ x,Ki i f x)-∫ x,U (x i)*f x^2)+(∫ x,W x*f x^2)+NR*∫ x,f x^2 := by
  have a := integrable_finset_sum Finset.univ fun i _=>ide0 h i
  --> a : Integrable (fun a => ∑ i, (Ki i f a - U (a i) * f a ^ 2)) volume
  unfold de
  --> ⊢ ∫ (x : Cf 12), ∑ i, (Ki i f x - U (x i) * f x ^ 2) + W x * f x ^ 2 + NR * f x ^ 2 = …
  rw [integral_add (a.fun_add (h.iv liW)) (h.i.const_mul _),integral_add a (h.iv liW),integral_const_mul,integral_finset_sum _ fun i _=>ide0 h i]
  --> ⊢ ((∑ i, ∫ (a : Cf 12), Ki i f a - U (a i) * f a ^ 2) + ∫ (a : Cf 12), W a * f a ^ 2) + NR * ∫ (a : Cf 12), f a ^ 2 = …
  simp only [fun i => integral_sub (iK i h) (h.iv (liUi i))]
lemma bare {f} (h : Test f) : (∫ x,W x*f x^2)+(NR-130.92)*(∫ x,f x^2)≤∫ x,de f x := by
  have := Finset.sum_le_sum (s:=Finset.univ) fun (i:Fin 12) _=>nucN i h
  --> this : ∑ i, ∫ (x : Cf (11 + 1)), U (x i) * f x ^ 2 ≤ ∑ i, ((∫ (x : Cf (11 + 1)), Ki i f x) + 10.91 * ∫ (x : Cf (11 + 1)), f x ^ 2)
  rw [Finset.sum_add_distrib,Finset.sum_const,Finset.card_fin,nsmul_eq_mul] at this
  --> this : … ≤ (∑ x, ∫ (x_1 : Cf (11 + 1)), Ki x f x_1) + ↑12 * (10.91 * ∫ (x : Cf (11 + 1)), f x ^ 2)
  rw [ens h,Finset.sum_sub_distrib]; push_cast at this; /-> this : ∑ x, ∫ (x_1 : Cf 12), U (x_1 x) * f x_1 ^ 2 ≤ (∑ x, ∫ (x_1 : Cf 12), Ki x f x_1) + 12 * (10.91 * ∫ (x : Cf 12), f x ^ 2)  ⊢ … ≤ (((∑ x, ∫ (x_1 : Cf 12), Ki x f x_1) - ∑ x, ∫ (x_1 : Cf 12), U (x_1 x) * f x_1 ^ 2) + ∫ (x : Cf 12), W x * f x ^ 2) + NR * ∫ (x : Cf 12), f x ^ 2 -/ linarith
lemma kmul {n} (m : Fin n → ℝ) {f} (h : Test f) (c : ℝ) (x) : kinetic m (fun x=>c*f x) x=c^2*kinetic m f x := by
  simp [kinetic,fderiv_const_mul (h.d x),Finset.mul_sum,mul_pow,mul_div_assoc]
lemma normal {n} (S : Particles n) {f} (h : Test f) (a : ∀ c:ℝ,S.Allowed fun x=>c*f x) (p : 0<∫ x,f x^2) : S.energy f/(∫ x,f x^2)∈S.energy '' {f | S.IsState f} := by
  obtain ⟨c,e⟩ : ∃ c:ℝ,c^2=(∫ x,f x^2)⁻¹ := ⟨_,Real.sq_sqrt (by positivity)⟩
  refine ⟨fun x=>c*f x,⟨contDiff_const.mul h.1,h.2.mul_left,a c,?_⟩,?_⟩
  --> ⊢ ∫ (x : Fin n → Space), (fun x => c * f x) x ^ 2 = 1
  · simp only [mul_pow,integral_const_mul,e,inv_mul_cancel₀ p.ne']
  --> ⊢ (S.energy fun x => c * f x) = S.energy f / ∫ (x : Fin n → Space), f x ^ 2
  · simp only [Particles.energy,kmul _ h,mul_pow,mul_left_comm _ (c^2),←mul_add,integral_const_mul]
    --> ⊢ c ^ 2 * ∫ (a : Fin n → Space), kinetic S.mass f a + S.potential a * f a ^ 2 = (∫ (x : Fin n → Space), kinetic S.mass f x + S.potential x * f x ^ 2) / ∫ (x : Fin n → Space), f x ^ 2
    rw [e]; /-> ⊢ (∫ (x : Fin n → Space), f x ^ 2)⁻¹ * … = … -/ ring
lemma pmul {f : Cf 12 → ℝ} (a : Pauli 6 f) (c : ℝ) : Mo.Allowed fun x=>c*f x := fun i j p q x => by simp only [a i j p q x,mul_neg]
lemma bdd : BddBelow (Mo.energy '' {f | Mo.IsState f}) := by
  use NR-130.92
  --> ⊢ NR - 130.92 ∈ lowerBounds (Mo.energy '' {f | Mo.IsState f})
  rintro _ ⟨f,⟨a,b,_,d⟩,rfl⟩
  --> f : (Fin 12 → Space) → ℝ;  a : ContDiff ℝ (↑⊤) f;  b : HasCompactSupport f;  left✝ : Mo.Allowed f
  --> d : ∫ (x : Fin 12 → Space), f x ^ 2 = 1  ⊢ NR - 130.92 ≤ Mo.energy f
  have l := bare ⟨a,b⟩
  --> l : (∫ (x : Cf 12), W x * f x ^ 2) + (NR - 130.92) * ∫ (x : Cf 12), f x ^ 2 ≤ ∫ (x : Cf 12), de f x
  have : 0≤∫ x,W x*f x^2 := integral_nonneg fun x => by unfold W; /-> x : Cf 12  ⊢ 0 x ≤ (∑ i, ∑ j < i, 1 / ‖x i - x j‖) * f x ^ 2 -/ positivity
  rw [d] at l; rw [ene]; /-> l : (∫ (x : Cf 12), W x * f x ^ 2) + (NR - 130.92) * 1 ≤ ∫ (x : Cf 12), de f x  ⊢ NR - 130.92 ≤ ∫ (x : Cf 12), de f x -/ linarith
lemma vari {f} (h : Test f) (a : Pauli 6 f) : Mo.groundEnergy*(∫ x,f x^2)≤∫ x,de f x := by
  rcases (show 0≤∫ x,f x^2 by positivity).eq_or_lt with p|p
  --> p : 0 = ∫ (x : Fin 12 → Space), f x ^ 2
  · have l := bare h
    --> l : (∫ (x : Cf 12), W x * f x ^ 2) + (NR - 130.92) * ∫ (x : Cf 12), f x ^ 2 ≤ ∫ (x : Cf 12), de f x
    have : 0≤∫ x,W x*f x^2 := integral_nonneg fun x => by unfold W; positivity
    rw [←p] at l ⊢; /-> l : (∫ (x : Cf 12), W x * f x ^ 2) + (NR - 130.92) * 0 ≤ ∫ (x : Cf 12), de f x  ⊢ Mo.groundEnergy * 0 ≤ ∫ (x : Cf 12), de f x -/ linarith
  --> p : 0 < ∫ (x : Fin 12 → Space), f x ^ 2
  · rw [←le_div_iff₀ p,←ene]; /-> ⊢ Mo.groundEnergy ≤ Mo.energy f / ∫ (x : Fin 12 → Space), f x ^ 2 -/ exact csInf_le bdd (normal Mo h (pmul a) p)
lemma spread {X I : Type} [Fintype I] [NormedAddCommGroup X] [NormedSpace ℝ X] [MeasureSpace X] [BorelSpace X] [FiniteDimensional ℝ X] [(volume : Measure X).IsAddHaarMeasure]
    {f : X → ℝ} (h : Test f) {x0} (h0 : f x0≠0) (v : I → X) (V : X → ℝ) (hv : ∀ s:ℝ,0<s → ∀ x,V x=s*V (s•x)) {e : ℝ} (he : 0<e) :
    ∃ g : X → ℝ,(∃ s:ℝ,g=fun x=>f (s•x)) ∧ Test g ∧ 0<∫ x,g x^2 ∧ (∑ i,∫ x,fderiv ℝ g x (v i)^2/2)+(∫ x,V x*g x^2)≤e*∫ x,g x^2 := by
  have p : 0<∫ x,f x^2 := integral_pos_of_integrable_nonneg_nonzero (x:=x0) (h.c.pow 2) h.i (fun x=>sq_nonneg _) (pow_ne_zero 2 h0)
  have ev : ∀ᶠ s:ℝ in nhds 0,s^2*(∑ i,∫ x,fderiv ℝ f x (v i)^2/2)+s*(∫ x,V x*f x^2)<e*∫ x,f x^2 :=
    ContinuousAt.eventually_lt (by fun_prop) continuousAt_const (by simpa using mul_pos he p)
  obtain ⟨s,s0,l⟩ := ev.exists_gt
  --> s : ℝ;  s0 : 0 < s
  --> l : (s ^ 2 * ∑ i, ∫ (x : X), (fderiv ℝ f x) (v i) ^ 2 / 2) + s * ∫ (x : X), V x * f x ^ 2 < e * ∫ (x : X), f x ^ 2
  obtain ⟨c,c0,E⟩ : ∃ c:ℝ,0<c ∧ ∀ F:X → ℝ,∫ x,F (s•x)=c*∫ x,F x := ⟨_,by positivity,fun F=>Measure.integral_comp_smul volume F s⟩
  refine ⟨_,⟨s,rfl⟩,⟨h.1.comp (by fun_prop),h.2.comp_smul s0.ne'⟩,?_,?_⟩
  --> ⊢ 0 < ∫ (x : X), f (s • x) ^ 2
  · rw [E fun x=>f x^2]; /-> ⊢ 0 < c * ∫ (x : X), f x ^ 2 -/ positivity
  --> ⊢ (∑ i, ∫ (x : X), (fderiv ℝ (fun x => f (s • x)) x) (v i) ^ 2 / 2) + ∫ (x : X), V x * f (s • x) ^ 2 ≤ e * ∫ (x : X), f (s • x) ^ 2
  have a (i) : ∫ x,fderiv ℝ (fun x=>f (s•x)) x (v i)^2/2=s^2*(c*∫ x,fderiv ℝ f x (v i)^2/2) := by
    rw [←E,←integral_const_mul]; /-> ⊢ … = ∫ (a : X), s ^ 2 * ((fderiv ℝ f (s • a)) (v i) ^ 2 / 2) -/ simp [fderiv_comp_smul,mul_pow,mul_div_assoc]
  have b : ∫ x,V x*f (s•x)^2=s*(c*∫ x,V x*f x^2) := by
    rw [←E,←integral_const_mul]; congr 1; funext x; rw [hv s s0 x]; /-> x : X  ⊢ s * V (s • x) * f (s • x) ^ 2 = s * (V (s • x) * f (s • x) ^ 2) -/ ring
  simp only [a,b,E fun x=>f x^2,←Finset.mul_sum]
  --> ⊢ s ^ 2 * (c * ∑ i, ∫ (x : X), (fderiv ℝ f x) (v i) ^ 2 / 2) + s * (c * ∫ (x : X), V x * f x ^ 2) ≤ e * (c * ∫ (x : X), f x ^ 2)
  linarith [mul_lt_mul_of_pos_left l c0]
def bu : ContDiffBump (0:Space) := ⟨20,21,by norm_num,by norm_num⟩
lemma tb : Test (bu : Space → ℝ) := ⟨bu.contDiff,bu.hasCompactSupport⟩
lemma exi : ∃ f : Cf 12 → ℝ,Test f ∧ Pauli 6 f ∧ ∃ x,f x≠0 := …  -- left out, as it's proved elsewhere
lemma small {e : ℝ} (he : 0<e) : ∃ E∈Mo.energy '' {f | Mo.IsState f},E≤NR+e := by
  obtain ⟨f,h,a,x,h0⟩ := exi
  --> f : Cf 12 → ℝ;  h : Test f;  a : Pauli 6 f;  x : Cf 12;  h0 : f x ≠ 0
  obtain ⟨g,⟨s,E⟩,t,p,l⟩ := spread h h0 (fun z:Fin 12×Fin 3=>Pi.single z.1 (ee z.2)) W (fun s p x=>by
    --> h0 : f x✝ ≠ 0;  s : ℝ;  p : 0 < s  ⊢ W x = s * W (s • x)
    simp only [W,Finset.mul_sum,Pi.smul_apply,←smul_sub,norm_smul,Real.norm_of_nonneg p.le,←mul_div_assoc,mul_div_mul_left _ _ p.ne']) he
  --> g : Cf 12 → ℝ;  s : ℝ;  E : g = fun x => f (s • x);  t : Test g;  p : 0 < ∫ (x : Cf 12), g x ^ 2
  --> l : (∑ i, ∫ (x : Cf 12), (fderiv ℝ g x) (Pi.single i.1 (ee i.2)) ^ 2 / 2) + ∫ (x : Cf 12), W x * g x ^ 2 ≤ e * ∫ (x : Cf 12), g x ^ 2
  refine ⟨_,normal Mo t (pmul (by rw [E]; exact fun i j p q x=>a i j p q (s•x))) p,?_⟩
  --> ⊢ Mo.energy g / ∫ (x : Fin 12 → Space), g x ^ 2 ≤ NR + e
  have k (i) : ∫ x,Ki i g x=∑ k,∫ x,fderiv ℝ g x (Pi.single i (ee k))^2/2 := integral_finset_sum _ fun k _=>(t.id _).div_const 2
  have : 0≤∑ i,∫ x,U (x i)*g x^2 := by unfold U; /-> ⊢ 0 ≤ ∑ i, ∫ (x : Cf 12), (4 / ‖x i - c0‖ + 3 / ‖x i - c1‖ + 3 / ‖x i - c2‖ + 1 / ‖x i - c3‖ + 1 / ‖x i - c4‖) * g x ^ 2 -/ positivity
  rw [div_le_iff₀ p,ene,ens t,Finset.sum_sub_distrib]
  --> ⊢ (((∑ x, ∫ (x_1 : Cf 12), Ki x g x_1) - ∑ x, ∫ (x_1 : Cf 12), U (x_1 x) * g x_1 ^ 2) + ∫ (x : Cf 12), W x * g x ^ 2) + NR * ∫ (x : Cf 12), g x ^ 2 ≤ (NR + e) * ∫ (x : Cf 12), g x ^ 2
  simp only [k,Fintype.sum_prod_type] at l ⊢; /-> l : (∑ x, ∑ x_1, ∫ (x_2 : Cf 12), (fderiv ℝ g x_2) (Pi.single x (ee x_1)) ^ 2 / 2) + ∫ (x : Cf 12), W x * g x ^ 2 ≤ e * ∫ (x : Cf 12), g x ^ 2  ⊢ (((∑ x, ∑ k, ∫ (x_1 : Cf 12), (fderiv ℝ g x_1) (Pi.single x (ee k)) ^ 2 / 2) - …) + ∫ (x : Cf 12), W x * g x ^ 2) + NR * ∫ (x : Cf 12), g x ^ 2 ≤ (NR + e) * ∫ (x : Cf 12), g x ^ 2 -/ linarith
lemma Ele : Mo.groundEnergy≤NR := le_of_forall_pos_le_add fun e h=>by
  --> ⊢ Mo.groundEnergy ≤ NR + e
  obtain ⟨E,a,b⟩ := small h; /-> E : ℝ;  a : E ∈ Mo.energy '' {f | Mo.IsState f};  b : E ≤ NR + e -/ exact (csInf_le bdd a).trans b
def At (y : Cf 12) (p : Space) := ∑ i,1/‖p-y i‖
lemma liA (y) : LI (At y) := lisum _ fun i _=>lir _ _
lemma avg (u : Fin 12 → ℝ) (w : Fin 12 → Fin 12 → ℝ) (a b : ℝ) (h : ∀ i j,j < i → 6*u i+6*u j≤a+b*w i j) : 66*∑ i,u i≤66*a+b*∑ i,∑ j∈Finset.Iio i,w i j := by
  have := Finset.sum_le_sum (s:=Finset.univ) fun i _=>Finset.sum_le_sum fun j q=>h i j (Finset.mem_Iio.1 q)
  --> this : ∑ i, ∑ i_1 < i, (6 * u i + 6 * u i_1) ≤ ∑ i, ∑ i_1 < i, (a + b * w i i_1)
  have e (i:Fin 12) : Finset.Iio i=Finset.univ.filter (· < i) := by ext; /-> ⊢ a✝ ∈ Finset.Iio i ↔ a✝ ∈ {x | x < i} -/ simp
  simp only [e,Finset.sum_filter,Fin.sum_univ_succ,Fin.sum_univ_zero,Fin.succ_lt_succ_iff,Fin.succ_pos,Fin.not_lt_zero,if_true,if_false] at this ⊢
  linarith
lemma posi {f} (h : Test f) (y : Cf 12) (d : ∀ i j,j < i → y i≠y j) : ∫ p,At y p*f p^2≤(∫ p,k3 f p)+(20.756+7.1/66*W y)*∫ p,f p^2 := by
  have := avg (fun i=>∫ p,1/‖p-y i‖*f p^2) (fun i j=>1/‖y i-y j‖) ((∫ p,k3 f p)+20.756*∫ p,f p^2) (7.1*∫ p,f p^2) fun i j l=>by
    --> i j : Fin 12;  l : j < i
    --> ⊢ (6 * ∫ (p : Space), 1 / ‖p - y i‖ * f p ^ 2) + 6 * ∫ (p : Space), 1 / ‖p - y j‖ * f p ^ 2 ≤ ((∫ (p : Space), k3 f p) + 20.756 * ∫ (p : Space), f p ^ 2) + (7.1 * ∫ (p : Space), f p ^ 2) * (1 / ‖y i - y j‖)
    have p := norm_pos_iff.2 (sub_ne_zero.2 (d i j l))
    --> p : 0 < ‖y i - y j‖
    refine le_trans (le_of_eq ?_) ((two h _ _ p (cover p)).trans_eq (by ring))
    --> ⊢ … = ∫ (x : Space), (6 / ‖x - y i‖ + 6 / ‖x - y j‖) * f x ^ 2
    rw [←integral_const_mul,←integral_const_mul,←integral_add ((h.iv (lir _ _)).const_mul _) ((h.iv (lir _ _)).const_mul _)]
    --> ⊢ ∫ (a : Space), 6 * (1 / ‖a - y i‖ * f a ^ 2) + 6 * (1 / ‖a - y j‖ * f a ^ 2) = …
    congr 1; funext x; /-> x : Space  ⊢ 6 * (1 / ‖x - y i‖ * f x ^ 2) + 6 * (1 / ‖x - y j‖ * f x ^ 2) = (6 / ‖x - y i‖ + 6 / ‖x - y j‖) * f x ^ 2 -/ ring
  --> this : 66 * ∑ i, ∫ (p : Space), 1 / ‖p - y i‖ * f p ^ 2 ≤ 66 * ((∫ (p : Space), k3 f p) + 20.756 * ∫ (p : Space), f p ^ 2) + (7.1 * ∫ (p : Space), f p ^ 2) * ∑ i, ∑ j < i, 1 / ‖y i - y j‖
  simp only [At,Finset.sum_mul]
  --> ⊢ ∫ (p : Space), ∑ i, 1 / ‖p - y i‖ * f p ^ 2 ≤ …
  rw [integral_finset_sum _ fun i _=>h.iv (lir _ _),W]; /-> ⊢ ∑ i, ∫ (a : Space), 1 / ‖a - y i‖ * f a ^ 2 ≤ (∫ (p : Space), k3 f p) + (20.756 + 7.1 / 66 * ∑ i, ∑ j < i, 1 / ‖y i - y j‖) * ∫ (p : Space), f p ^ 2 -/ linarith
lemma aed : ∀ᵐ y:Cf 12,∀ i j,j < i → y i≠y j := by
  simp only [ae_all_iff]; intro i j l
  --> i j : Fin 12;  l : j < i  ⊢ ∀ᵐ (a : Cf 12), a i ≠ a j
  let L : Cf 12 →ₗ[ℝ] Space := LinearMap.proj (R:=ℝ) (φ:=fun _=>Space) i-LinearMap.proj (R:=ℝ) (φ:=fun _=>Space) j
  refine measure_mono_null (fun y h=>?_) (Measure.addHaar_submodule volume (LinearMap.ker L) fun h=>?_)
  --> y : Cf 12;  h : y ∈ {x | (fun a => a i ≠ a j) x}ᶜ  ⊢ y ∈ ↑L.ker
  · simpa [L,sub_eq_zero] using h
  --> h : L.ker = ⊤  ⊢ False
  · have : (Pi.single i (ee 0):Cf 12)∈LinearMap.ker L := by rw [h]; /-> ⊢ Pi.single i (ee 0) ∈ ⊤ -/ trivial
    simp [L,l.ne,l.ne'] at this
abbrev la := Fin.last 12
lemma J3 (p y) (j:Fin 12) : J la p y j.castSucc=y j := by simpa only [la,Fin.succAbove_last] using J2 la p y j
def ch : Fin 13 → ℝ := ![-1,-1,-1,-1,-1,-1,-1,-1,-1,-1,-1,-1,1]
def lb : Fin 13 → ℕ := ![0,0,0,0,0,0,1,1,1,1,1,1,2]
lemma pot2 (p y) : particles.potential (J la p y)=W y-∑ i,U (y i)+NR+U p-At y p := by
  have a (i:Fin 12) : ch i.castSucc= -1 := by fin_cases i <;> rfl
  have b : ch la=1 := rfl
  change (∑ i,((∑ j∈Finset.Iio i,ch i*ch j/‖J la p y i-J la p y j‖)+(nuclei.map fun n=>ch i*n.1/‖J la p y i-n.2‖).sum))+NR=_
  --> ⊢ ∑ i, (∑ j < i, ch i * ch j / ‖J la p y i - J la p y j‖ + (List.map (fun n => ch i * n.1 / ‖J la p y i - n.2‖) nuclei).sum) + NR = …
  rw [Fin.sum_univ_castSucc]
  --> ⊢ ∑ i, (∑ j < i.castSucc, ch i.castSucc * ch j / ‖J la p y i.castSucc - J la p y j‖ + (List.map (fun n => ch i.castSucc * n.1 / ‖J la p y i.castSucc - n.2‖) nuclei).sum) + (∑ j < Fin.last 12, ch (Fin.last 12) * ch j / ‖J la p y (Fin.last 12) - J la p y j‖ + (List.map (fun n => ch (Fin.last 12) * n.1 / ‖J la p y (Fin.last 12) - n.2‖) nuclei).sum) + NR = …
  simp only [Us]
  --> ⊢ ∑ x, (∑ j < x.castSucc, ch x.castSucc * ch j / ‖J la p y x.castSucc - J la p y j‖ + ch x.castSucc * U (J la p y x.castSucc)) + (… + ch (Fin.last 12) * U (J la p y (Fin.last 12))) + NR = …
  simp only [Fin.Iio_last_eq_map,←Fin.map_castSuccEmb_Iio,Finset.sum_map,Fin.castSuccEmb_apply,a,b,J3,J1,neg_mul,one_mul,neg_neg,neg_div,Finset.sum_add_distrib,Finset.sum_neg_distrib,W,At]
  --> ⊢ ∑ x, ∑ x_1 < x, 1 / ‖y x - y x_1‖ + -∑ x, U (y x) + (-∑ x, 1 / ‖p - y x‖ + U p) + NR = ∑ i, ∑ j < i, 1 / ‖y i - y j‖ - ∑ x, U (y x) + NR + U p - ∑ i, 1 / ‖p - y i‖
  ring
lemma Js (x : Cf 13) : J la (x la) (fun j=>x j.castSucc)=x := by
  funext j; refine Fin.lastCases ?_ (fun j=>?_) j
  --> j : Fin (12 + 1)  ⊢ J la (x la) (fun j => x j.castSucc) (Fin.last 12) = x (Fin.last 12)
  exacts [J1 _ _ _,J3 _ _ _]
lemma liW2 : LI fun x:Cf 13=>W fun j=>x j.castSucc := lisum _ fun (i:Fin 12) _=>lisum _ fun (j:Fin 12) h=>lip i.castSucc j.castSucc (by simpa using (Finset.mem_Iio.1 h).ne)
def dp (f : Cf 13 → ℝ) (x : Cf 13) := kinetic particles.mass f x+particles.potential x*f x^2
lemma idp {f} (h : Test f) : Integrable (dp f) := by
  refine (integrable_finset_sum _ fun i _=>integrable_finset_sum _ fun k _=>(h.id _).div_const _).add (h.iv ?_)
  --> ⊢ LocallyIntegrable particles.potential volume
  have e := funext fun x:Cf 13=>pot2 (x la) fun j=>x j.castSucc
  --> e : (fun x => particles.potential (J la (x la) fun j => x j.castSucc)) = fun x => (W fun j => x j.castSucc) - ∑ i, U (x i.castSucc) + NR + U (x la) - At (fun j => x j.castSucc) (x la)
  simp only [Js] at e
  --> e : (fun x => particles.potential x) = …
  change LI fun x=>particles.potential x
  rw [e]
  --> ⊢ LI fun x => (W fun j => x j.castSucc) - ∑ i, U (x i.castSucc) + NR + U (x la) - At (fun j => x j.castSucc) (x la)
  exact lis (lia (lia (lis liW2 (lisum _ fun i _=>liUi _)) (lic _)) (liUi _)) (lisum _ fun (j:Fin 12) _=>lip la j.castSucc (Fin.castSucc_ne_last _))
lemma dpJ {f} (h : Test f) (p y) : dp f (J la p y)=de (fun y=>f (J la p y)) y+k3 (fun p=>f (J la p y)) p+(U p-At y p)*f (J la p y)^2 := by
  have m (i) : particles.mass i=1 := by fin_cases i <;> rfl
  have k (x) : kinetic particles.mass f x=∑ i,Ki i f x := by simp only [kinetic,m,Ki,mul_one]
  rw [dp,k,Fin.sum_univ_succAbove _ la,pot2,K1 la h]
  --> ⊢ k3 (fun p => f (J la p y)) p + ∑ i, Ki (la.succAbove i) f (J la p y) + (W y - ∑ i, U (y i) + NR + U p - At y p) * f (J la p y) ^ 2 = …
  simp only [K2 la h,de,Finset.sum_sub_distrib,←Finset.sum_mul]; /-> ⊢ k3 (fun p => f (J la p y)) p + ∑ x, Ki x (fun y => f (J la p y)) y + … = ∑ x, Ki x (fun y => f (J la p y)) y - (∑ i, U (y i)) * f (J la p y) ^ 2 + W y * f (J la p y) ^ 2 + NR * f (J la p y) ^ 2 + k3 (fun p => f (J la p y)) p + (U p - At y p) * f (J la p y) ^ 2 -/ ring
lemma Jsw (p y) (i j:Fin 12) : J la p y ∘ Equiv.swap i.castSucc j.castSucc=J la p (y ∘ Equiv.swap i j) := by
  funext k; refine Fin.lastCases ?_ (fun k=>?_) k
  --> k : Fin (12 + 1)
  --> ⊢ (J la p y ∘ ⇑(Equiv.swap i.castSucc j.castSucc)) (Fin.last 12) = J la p (y ∘ ⇑(Equiv.swap i j)) (Fin.last 12)
  · rw [Function.comp_apply,Equiv.swap_apply_of_ne_of_ne (Fin.castSucc_ne_last _).symm (Fin.castSucc_ne_last _).symm,J1,J1]
  --> k✝ : Fin (12 + 1);  k : Fin 12
  --> ⊢ (J la p y ∘ ⇑(Equiv.swap i.castSucc j.castSucc)) k.castSucc = J la p (y ∘ ⇑(Equiv.swap i j)) k.castSucc
  · simp only [Function.comp_apply,(Fin.castSucc_injective 12).swap_apply,J3]
lemma alw (f) : particles.Allowed f ↔ ∀ p,Pauli 6 fun y=>f (J la p y) := by
  have a : ∀ i j:Fin 12,(i.val<6 ↔ j.val<6) → lb i.castSucc=lb j.castSucc := by decide
  have b : ∀ i j,i≠j → lb i=lb j → ∃ k l:Fin 12,i=k.castSucc ∧ j=l.castSucc ∧ k≠l ∧ (k.val<6 ↔ l.val<6) := by decide +kernel
  constructor
  --> ⊢ particles.Allowed f → ∀ (p : Space), Pauli 6 fun y => f (J la p y)
  · intro h p i j n e y
    --> h : particles.Allowed f;  p : Space;  i j : Fin 12;  n : i ≠ j;  e : ↑i < 6 ↔ ↑j < 6
    --> y : Fin 12 → Space  ⊢ (fun y => f (J la p y)) (y ∘ ⇑(Equiv.swap i j)) = -(fun y => f (J la p y)) y
    have := h i.castSucc j.castSucc (by simpa using n) (a i j e) (J la p y)
    --> this : f (J la p y ∘ ⇑(Equiv.swap i.castSucc j.castSucc)) = if ![0, 0, 0, 0, 0, 0, 1, 1, 1, 1, 1, 1, 2] i.castSucc ∈ [] then f (J la p y) else -f (J la p y)
    rwa [if_neg List.not_mem_nil,Jsw] at this
  --> ⊢ (∀ (p : Space), Pauli 6 fun y => f (J la p y)) → particles.Allowed f
  · intro h i j n e x
    --> h : ∀ (p : Space), Pauli 6 fun y => f (J la p y);  i j : Fin 13;  n : i ≠ j
    --> e : ![0, 0, 0, 0, 0, 0, 1, 1, 1, 1, 1, 1, 2] i = ![0, 0, 0, 0, 0, 0, 1, 1, 1, 1, 1, 1, 2] j
    --> x : Fin 13 → Space
    --> ⊢ f (x ∘ ⇑(Equiv.swap i j)) = if ![0, 0, 0, 0, 0, 0, 1, 1, 1, 1, 1, 1, 2] i ∈ [] then f x else -f x
    obtain ⟨k,l,rfl,rfl,n,e⟩ := b i j n e
    --> k l : Fin 12;  n✝ : k.castSucc ≠ l.castSucc
    --> e✝ : ![0, 0, 0, 0, 0, 0, 1, 1, 1, 1, 1, 1, 2] k.castSucc = ![0, 0, 0, 0, 0, 0, 1, 1, 1, 1, 1, 1, 2] l.castSucc
    --> n : k ≠ l;  e : ↑k < 6 ↔ ↑l < 6
    --> ⊢ f (x ∘ ⇑(Equiv.swap k.castSucc l.castSucc)) = if … k.castSucc ∈ [] then f x else -f x
    rw [if_neg List.not_mem_nil,←Js x,Jsw]; /-> ⊢ f (J la (x la) ((fun j => x j.castSucc) ∘ ⇑(Equiv.swap k l))) = -f (J la (x la) fun j => x j.castSucc) -/ exact h _ k l n e _
lemma low : ∀ E∈particles.energy '' {f | particles.IsState f},Mo.groundEnergy-(20.756+7.1/66*130.92)≤E := by
  rintro _ ⟨f,⟨a,b,al,N⟩,rfl⟩
  --> f : (Fin 13 → Space) → ℝ;  a : ContDiff ℝ (↑⊤) f;  b : HasCompactSupport f;  al : particles.Allowed f
  --> N : ∫ (x : Fin 13 → Space), f x ^ 2 = 1
  --> ⊢ Mo.groundEnergy - (20.756 + 7.1 / 66 * 130.92) ≤ particles.energy f
  have h : Test f := ⟨a,b⟩
  let R := fun x:Cf 13=>Ki la f x+(20.756+7.1/66*W fun j=>x j.castSucc)*f x^2-At (fun j=>x j.castSucc) (x la)*f x^2
  have iR : Integrable R := ((iK la h).add (h.iv (lia (lic _) (lim' _ liW2)))).sub (h.iv (lisum _ fun (j:Fin 12) _=>lip la j.castSucc (Fin.castSucc_ne_last _)))
  have r : 0≤∫ x,R x := by
    rw [Je la,integral_prod_symm _ ((Ji la).2 iR)]
    --> ⊢ 0 ≤ ∫ (y : Cf 12) (x : Space), R (J la (x, y).1 (x, y).2)
    apply integral_nonneg_of_ae
    --> ⊢ 0 ≤ᵐ[volume] fun x => ∫ (x_1 : Space), R (J la (x_1, x).1 (x_1, x).2)
    filter_upwards [aed] with y d
    --> y : Cf 12;  d : ∀ (i j : Fin 12), j < i → y i ≠ y j  ⊢ 0 y ≤ ∫ (x : Space), R (J la x y)
    have t := T1 la h y
    --> t : Test fun p => f (J la p y)
    simp only [R,J1,J3,K1 la h,Pi.zero_apply]
    --> ⊢ 0 ≤ ∫ (x : Space), k3 (fun p => f (J la p y)) x + (20.756 + 7.1 / 66 * W fun j => y j) * f (J la x y) ^ 2 - At (fun j => y j) x * f (J la x y) ^ 2
    rw [integral_sub ((ik3 t).fun_add (t.i.const_mul _)) (t.iv (liA _)),integral_add (ik3 t) (t.i.const_mul _),integral_const_mul]
    --> ⊢ 0 ≤ ((∫ (a : Space), k3 (fun p => f (J la p y)) a) + … * ∫ (a : Space), f (J la a y) ^ 2) - ∫ (a : Space), At (fun j => y j) a * f (J la a y) ^ 2
    exact sub_nonneg.2 (posi t y d)
  have s : ∫ x,(Mo.groundEnergy-(20.756+7.1/66*130.92))*f x^2≤∫ x,(dp f x-R x) := by
    have A := (Ji la).2 (h.i.const_mul (Mo.groundEnergy-(20.756+7.1/66*130.92)))
    --> A : Integrable (fun z => (Mo.groundEnergy - (20.756 + 7.1 / 66 * 130.92)) * f (J la z.1 z.2) ^ 2) (volume.prod volume)
    have B := (Ji la (F:=fun x=>dp f x-R x)).2 ((idp h).sub iR)
    --> B : Integrable (fun z => dp f (J la z.1 z.2) - R (J la z.1 z.2)) (volume.prod volume)
    rw [Je la,Je la,integral_prod _ A,integral_prod _ B]
    --> ⊢ ∫ (x : Space) (y : Cf 12), … * f (J la (x, y).1 (x, y).2) ^ 2 ≤ ∫ (x : Space) (y : Cf 12), dp f (J la (x, y).1 (x, y).2) - R (J la (x, y).1 (x, y).2)
    refine integral_mono A.integral_prod_left B.integral_prod_left fun p=>?_
    --> p : Space
    --> ⊢ ∫ (y : Cf 12), … * f (J la (p, y).1 (p, y).2) ^ 2 ≤ ∫ (y : Cf 12), dp f (J la (p, y).1 (p, y).2) - R (J la (p, y).1 (p, y).2)
    have t := T2 la h p
    --> t : Test fun y => f (J la p y)
    have e (y) : dp f (J la p y)-R (J la p y)=de (fun y=>f (J la p y)) y+(U p-20.756)*f (J la p y)^2-7.1/66*(W y*f (J la p y)^2) := by
      simp only [dpJ h,R,J1,J3,K1 la h]; /-> ⊢ de (fun y => f (J la p y)) y + k3 (fun p => f (J la p y)) p + (U p - At y p) * f (J la p y) ^ 2 - (k3 (fun p => f (J la p y)) p + (20.756 + 7.1 / 66 * W fun j => y j) * f (J la p y) ^ 2 - At (fun j => y j) p * f (J la p y) ^ 2) = … -/ ring
    simp only [e]
    --> ⊢ ∫ (y : Cf 12), … * f (J la p y) ^ 2 ≤ ∫ (y : Cf 12), de (fun y => f (J la p y)) y + (U p - 20.756) * f (J la p y) ^ 2 - 7.1 / 66 * (W y * f (J la p y) ^ 2)
    rw [integral_sub ((ide t).fun_add (t.i.const_mul _)) ((t.iv liW).const_mul _),integral_add (ide t) (t.i.const_mul _)]
    --> ⊢ … ≤ ((∫ (a : Cf 12), de (fun y => f (J la p y)) a) + ∫ (a : Cf 12), (U p - 20.756) * f (J la p a) ^ 2) - ∫ (a : Cf 12), 7.1 / 66 * (W a * f (J la p a) ^ 2)
    simp only [integral_const_mul]
    --> ⊢ … * ∫ (a : Cf 12), f (J la p a) ^ 2 ≤ (… + (U p - 20.756) * ∫ (a : Cf 12), f (J la p a) ^ 2) - 7.1 / 66 * ∫ (a : Cf 12), W a * f (J la p a) ^ 2
    have n : 0≤∫ y,f (J la p y)^2 := by positivity
    linarith [bare t,vari t ((alw f).1 al p),mul_le_mul_of_nonneg_right Ele n,mul_nonneg (show 0≤U p by unfold U; positivity) n]
  rw [integral_const_mul,N,integral_sub (idp h) iR] at s
  --> s : (Mo.groundEnergy - (20.756 + 7.1 / 66 * 130.92)) * 1 ≤ (∫ (a : Cf 13), dp f a) - ∫ (a : Cf 13), R a
  change _≤∫ x,dp f x
  --> ⊢ Mo.groundEnergy - (20.756 + 7.1 / 66 * 130.92) ≤ ∫ (x : Cf 13), dp f x
  linarith
lemma far {e : ℝ} (he : 0<e) : ∃ g,Test g ∧ 0<∫ x,g x^2 ∧ ∫ x,(k3 g x+U x*g x^2)≤(e^2+18*e)*∫ x,g x^2 := by
  obtain ⟨g,-,t,p,l⟩ := spread tb (x0:=0) (by rw [bu.one_of_mem_closedBall (by simp [bu])]; simp) ee (fun _=>0) (by simp) (pow_pos he 2)
  --> g : Space → ℝ;  t : Test g;  p : 0 < ∫ (x : Space), g x ^ 2
  --> l : (∑ i, ∫ (x : Space), (fderiv ℝ g x) (ee i) ^ 2 / 2) + ∫ (x : Space), 0 * g x ^ 2 ≤ e ^ 2 * ∫ (x : Space), g x ^ 2
  have k : ∫ x,k3 g x=∑ k,∫ x,fderiv ℝ g x (ee k)^2/2 := integral_finset_sum _ fun k _=>(t.id _).div_const 2
  simp only [←k,zero_mul,integral_zero,add_zero] at l
  --> l : ∫ (x : Space), k3 g x ≤ e ^ 2 * ∫ (x : Space), g x ^ 2
  have m (z:ℝ) (a:Space) : ∫ x,z/‖x-a‖*g x^2=z*∫ x,‖x-a‖⁻¹*g x^2 := by simp only [div_eq_mul_inv,mul_assoc,integral_const_mul]
  have b (a:Space) : ∫ x,‖x-a‖⁻¹*g x^2≤1.5*e*∫ x,g x^2 := by
    have := hyd t a e
    --> this : ∫ (x : Space), e / ‖x - a‖ * g x ^ 2 ≤ (∫ (x : Space), k3 g x) + e ^ 2 / 2 * ∫ (x : Space), g x ^ 2
    rw [m] at this
    --> this : e * ∫ (x : Space), ‖x - a‖⁻¹ * g x ^ 2 ≤ (∫ (x : Space), k3 g x) + e ^ 2 / 2 * ∫ (x : Space), g x ^ 2
    apply le_of_mul_le_mul_left _ he; /-> ⊢ e * ∫ (x : Space), ‖x - a‖⁻¹ * g x ^ 2 ≤ e * (1.5 * e * ∫ (x : Space), g x ^ 2) -/ linarith
  refine ⟨g,t,p,?_⟩
  --> ⊢ ∫ (x : Space), k3 g x + U x * g x ^ 2 ≤ (e ^ 2 + 18 * e) * ∫ (x : Space), g x ^ 2
  rw [integral_add (ik3 t) (t.iv liU)]
  --> ⊢ (∫ (a : Space), k3 g a) + ∫ (a : Space), U a * g a ^ 2 ≤ (e ^ 2 + 18 * e) * ∫ (x : Space), g x ^ 2
  simp only [U,add_mul]
  --> ⊢ (∫ (a : Space), k3 g a) + ∫ (a : Space), 4 / ‖a - c0‖ * g a ^ 2 + 3 / ‖a - c1‖ * g a ^ 2 + 3 / ‖a - c2‖ * g a ^ 2 + 1 / ‖a - c3‖ * g a ^ 2 + 1 / ‖a - c4‖ * g a ^ 2 ≤ (e ^ 2 * ∫ (x : Space), g x ^ 2) + 18 * e * ∫ (x : Space), g x ^ 2
  rw [integral_add,integral_add,integral_add,integral_add]
  --> ⊢ (∫ (a : Space), k3 g a) + (((((∫ (a : Space), 4 / ‖a - c0‖ * g a ^ 2) + ∫ (a : Space), 3 / ‖a - c1‖ * g a ^ 2) + ∫ (a : Space), 3 / ‖a - c2‖ * g a ^ 2) + ∫ (a : Space), 1 / ‖a - c3‖ * g a ^ 2) + ∫ (a : Space), 1 / ‖a - c4‖ * g a ^ 2) ≤ …
  · simp only [m]; /-> ⊢ (∫ (a : Space), k3 g a) + (((((4 * ∫ (x : Space), ‖x - c0‖⁻¹ * g x ^ 2) + 3 * ∫ (x : Space), ‖x - c1‖⁻¹ * g x ^ 2) + 3 * ∫ (x : Space), ‖x - c2‖⁻¹ * g x ^ 2) + 1 * ∫ (x : Space), ‖x - c3‖⁻¹ * g x ^ 2) + 1 * ∫ (x : Space), ‖x - c4‖⁻¹ * g x ^ 2) ≤ … -/ linarith [b c0,b c1,b c2,b c3,b c4]
  --> ⊢ Integrable (fun a => 4 / ‖a - c0‖ * g a ^ 2) volume
  all_goals (repeat' with_reducible apply Integrable.fun_add) <;> exact t.iv (lir _ _)
lemma upp {f} (s : Mo.IsState f) {e : ℝ} (he : 0<e) : ∃ E∈particles.energy '' {f | particles.IsState f},E≤Mo.energy f+e := by
  have ev : ∀ᶠ d:ℝ in nhds 0,d^2+18*d<e := ContinuousAt.eventually_lt (by fun_prop) continuousAt_const (by simpa)
  obtain ⟨d,d0,d1⟩ := ev.exists_gt
  --> d : ℝ;  d0 : 0 < d;  d1 : d ^ 2 + 18 * d < e
  obtain ⟨g,t,p,l⟩ := far d0
  --> g : Space → ℝ;  t : Test g;  p : 0 < ∫ (x : Space), g x ^ 2
  --> l : ∫ (x : Space), k3 g x + U x * g x ^ 2 ≤ (d ^ 2 + 18 * d) * ∫ (x : Space), g x ^ 2
  obtain ⟨a,b,al,N⟩ := s
  --> a : ContDiff ℝ (↑⊤) f;  b : HasCompactSupport f;  al : Mo.Allowed f
  --> N : ∫ (x : Fin 12 → Space), f x ^ 2 = 1
  have h : Test f := ⟨a,b⟩
  let F := fun x:Cf 13=>g (x la)*f fun j=>x j.castSucc
  have FJ (p y) : F (J la p y)=g p*f y := by simp only [F,J1,J3]
  have T : Test F := ⟨(t.1.comp (by fun_prop)).mul (a.comp (by fun_prop)),.intro ((IsCompact.prod t.2 b).image (Jc la).continuous) fun x q=>by
    --> x : Cf 13;  q : x ∉ (fun z => J la z.1 z.2) '' tsupport g ×ˢ tsupport f  ⊢ F x = 0
    by_contra c
    --> c : ¬F x = 0  ⊢ False
    exact q ⟨(x la,fun j=>x j.castSucc),⟨subset_tsupport _ (left_ne_zero_of_mul c),subset_tsupport _ (right_ne_zero_of_mul c)⟩,Js x⟩⟩
  clear_value F
  have n : ∫ x,F x^2=∫ x,g x^2 := by
    rw [Je la]; simp only [FJ,mul_pow]
    --> ⊢ ∫ (z : Space × Cf 12), g z.1 ^ 2 * f z.2 ^ 2 ∂volume.prod volume = ∫ (x : Space), g x ^ 2
    rw [integral_prod_mul (fun x=>g x^2) (fun x=>f x^2),N,mul_one]
  refine ⟨_,normal particles T (fun c=>(alw _).2 fun p=>by simp only [FJ]; exact pmul (f:=fun y=>g p*f y) (pmul al (g p)) c) (by rwa [n]),?_⟩
  --> ⊢ particles.energy F / ∫ (x : Fin 13 → Space), F x ^ 2 ≤ Mo.energy f + e
  have A := t.i.mul_prod (ide h)
  --> A : Integrable (fun z => g z.1 ^ 2 * de f z.2) (volume.prod volume)
  have B := ((ik3 t).fun_add (t.iv liU)).mul_prod h.i
  --> B : Integrable (fun z => (k3 g z.1 + U z.1 * g z.1 ^ 2) * f z.2 ^ 2) (volume.prod volume)
  have m := integral_mono ((Ji la).2 (idp T)) (A.fun_add B) fun ⟨p,y⟩=>by
    --> x✝ : Space × Cf 12;  p : Space;  y : Cf 12
    --> ⊢ dp F (J la (p, y).1 (p, y).2) ≤ g (p, y).1 ^ 2 * de f (p, y).2 + (k3 g (p, y).1 + U (p, y).1 * g (p, y).1 ^ 2) * f (p, y).2 ^ 2
    have k (i) : Ki i (fun y=>g p*f y) y=g p^2*Ki i f y := by simp [Ki,fderiv_const_mul (h.d y),Finset.mul_sum,mul_pow,mul_div_assoc]
    have k' : k3 (fun p=>g p*f y) p=f y^2*k3 g p := by simp [k3,dd,fderiv_mul_const (t.d p),Finset.mul_sum,mul_pow,mul_div_assoc]
    have : 0≤At y p*(g p*f y)^2 := by unfold At; /-> ⊢ 0 ≤ (∑ i, 1 / ‖p - y i‖) * (g p * f y) ^ 2 -/ positivity
    simp only [dpJ T,FJ,de,k,k',Finset.sum_sub_distrib,←Finset.sum_mul,←Finset.mul_sum]
    --> ⊢ g p ^ 2 * ∑ i, Ki i f y - (∑ i, U (y i)) * (g p * f y) ^ 2 + W y * (g p * f y) ^ 2 + NR * (g p * f y) ^ 2 + f y ^ 2 * k3 g p + (U p - At y p) * (g p * f y) ^ 2 ≤ g p ^ 2 * (∑ i, Ki i f y - (∑ i, U (y i)) * f y ^ 2 + W y * f y ^ 2 + NR * f y ^ 2) + (k3 g p + U p * g p ^ 2) * f y ^ 2
    linarith
  --> m : ∫ (x : Space × Cf 12), dp F (J la x.1 x.2) ∂volume.prod volume ≤ ∫ (x : Space × Cf 12), g x.1 ^ 2 * de f x.2 + (k3 g x.1 + U x.1 * g x.1 ^ 2) * f x.2 ^ 2 ∂volume.prod volume
  rw [←Je,integral_add A B,integral_prod_mul (fun x=>g x^2) (de f),integral_prod_mul (fun x=>k3 g x+U x*g x^2) (fun x=>f x^2),N,←ene] at m
  --> m : ∫ (x : Cf (12 + 1)), dp F x ≤ (∫ (x : Space), g x ^ 2 ∂volume) * Mo.energy f + (∫ (x : Space), k3 g x + U x * g x ^ 2 ∂volume) * 1
  rw [n,div_le_iff₀ p]
  --> ⊢ particles.energy F ≤ (Mo.energy f + e) * ∫ (x : Space), g x ^ 2
  exact m.trans (by linarith [mul_lt_mul_of_pos_right d1 p])
theorem main : Facts → Claim (0) ∧ ¬Claim (34.8399) := by
  intro _
  --> a✝ : Facts
  obtain ⟨_,⟨f,s,rfl⟩,-⟩ := small one_pos
  --> f : (Fin 12 → Space) → ℝ;  s : f ∈ {f | Mo.IsState f}
  obtain ⟨E,m,-⟩ := upp s one_pos
  --> E : ℝ;  m : E ∈ particles.energy '' {f | particles.IsState f}
  have a : _≤particles.groundEnergy := le_csInf ⟨E,m⟩ low
  --> a : Mo.groundEnergy - (20.756 + 7.1 / 66 * 130.92) ≤ particles.groundEnergy
  have b : particles.groundEnergy≤Mo.groundEnergy := le_csInf ⟨_,f,s,rfl⟩ (by
    --> ⊢ ∀ b ∈ Mo.energy '' {ψ | Mo.IsState ψ}, particles.groundEnergy ≤ b
    rintro _ ⟨f,s,rfl⟩
    --> s✝ : f✝ ∈ {f | Mo.IsState f};  s : f ∈ {ψ | Mo.IsState ψ}  ⊢ particles.groundEnergy ≤ Mo.energy f
    refine le_of_forall_pos_le_add fun e h=>?_
    --> e : ℝ;  h : 0 < e  ⊢ particles.groundEnergy ≤ Mo.energy f + e
    obtain ⟨E,m,l⟩ := upp s h
    --> m✝ : E✝ ∈ particles.energy '' {f | particles.IsState f};  l : E ≤ Mo.energy f + e
    exact (csInf_le ⟨_,low⟩ m).trans l)
  unfold Claim quantity
  --> ⊢ 0 ≤ (molecule 12 6 nuclei).groundEnergy - particles.groundEnergy ∧ ¬34.8399 ≤ (molecule 12 6 nuclei).groundEnergy - particles.groundEnergy
  exact ⟨sub_nonneg.2 b,by unfold Mo at a; /-> a : (molecule 12 6 nuclei).groundEnergy - (20.756 + 7.1 / 66 * 130.92) ≤ particles.groundEnergy  ⊢ ¬34.8399 ≤ (molecule 12 6 nuclei).groundEnergy - particles.groundEnergy -/ linarith⟩
end
```
